# Energy of the cluster Li₃H₃ in a distorted geometry: bounds proved in Lean

## Problem

I want rigorous lower and upper bounds on the ground-state energy of the cluster Li₃H₃ in a distorted geometry, in hartree. It has 12 electrons, whose total spin is free. The Hamiltonian is the nonrelativistic Coulomb one, with fixed point nuclei, and the energy includes their repulsion. The Lean file below gives their positions in bohr.

## Result

The exact value is between -39.0860 and -24.0055. The bounds differ by 39% of the size of the lower one.

## The claim in Lean 4

```lean
import Mathlib

open MeasureTheory

abbrev Space := EuclideanSpace ℝ (Fin 3)

/-- `N` quantum particles: their masses, their potential energy, and a condition on their wave function. -/
structure Particles (N : ℕ) where
  mass : Fin N → ℝ
  potential : (Fin N → Space) → ℝ
  Allowed : ((Fin N → Space) → ℝ) → Prop

def Particles.IsState {N : ℕ} (S : Particles N) (ψ : (Fin N → Space) → ℝ) : Prop :=
  ContDiff ℝ (⊤ : ℕ∞) ψ ∧ HasCompactSupport ψ ∧ S.Allowed ψ ∧ ∫ x, ψ x ^ 2 = 1

noncomputable def kinetic {N : ℕ} (mass : Fin N → ℝ) (ψ : (Fin N → Space) → ℝ)
    (x : Fin N → Space) : ℝ :=
  ∑ i, ∑ k, fderiv ℝ ψ x (Pi.single i (EuclideanSpace.single k 1)) ^ 2 / (2 * mass i)

noncomputable def Particles.energy {N : ℕ} (S : Particles N) (ψ : (Fin N → Space) → ℝ) : ℝ :=
  ∫ x, (kinetic S.mass ψ x + S.potential x * ψ x ^ 2)

noncomputable def Particles.groundEnergy {N : ℕ} (S : Particles N) : ℝ :=
  sInf (S.energy '' {ψ | S.IsState ψ})

/-- The Pauli principle for electrons, of which the first `up` have spin up and the rest spin down. -/
def Pauli {N : ℕ} (up : ℕ) (ψ : (Fin N → Space) → ℝ) : Prop :=
  ∀ i j : Fin N, i ≠ j → (i.val < up ↔ j.val < up) → ∀ x, ψ (x ∘ Equiv.swap i j) = -ψ x

/-- The Coulomb energy of electrons at `x`, among nuclei given as (charge, position). -/
noncomputable def coulomb {N : ℕ} (nuclei : List (ℝ × Space)) (x : Fin N → Space) : ℝ :=
  ∑ i, ((∑ j ∈ Finset.Iio i, 1 / ‖x i - x j‖) - (nuclei.map fun n => n.1 / ‖x i - n.2‖).sum)

/-- The Coulomb repulsion of the nuclei, with each pair counted once. -/
noncomputable def nuclearRepulsion : List (ℝ × Space) → ℝ
  | [] => 0
  | n :: rest => (rest.map fun m => n.1 * m.1 / ‖n.2 - m.2‖).sum + nuclearRepulsion rest

/-- `N` electrons, `up` of them with spin up, among fixed nuclei. -/
noncomputable def molecule (N up : ℕ) (nuclei : List (ℝ × Space)) : Particles N where
  mass _ := 1
  potential x := coulomb nuclei x + nuclearRepulsion nuclei
  Allowed := Pauli up

/-- The same particles, with a further condition on their wave function. -/
def Particles.restrict {N : ℕ} (S : Particles N) (P : ((Fin N → Space) → ℝ) → Prop) : Particles N :=
  { S with Allowed := fun ψ => S.Allowed ψ ∧ P ψ }

/-- The same particles, with `V` added to their potential energy. -/
def Particles.perturb {N : ℕ} (S : Particles N) (V : (Fin N → Space) → ℝ) : Particles N :=
  { S with potential := fun x => S.potential x + V x }

/-- The energy levels, by the min-max principle. They are counted from 0, with multiplicity. -/
noncomputable def Particles.level {N : ℕ} (S : Particles N) (k : ℕ) : ℝ :=
  sInf {E | ∃ ψ : Fin (k + 1) → (Fin N → Space) → ℝ, ∀ c : Fin (k + 1) → ℝ, ∑ a, c a ^ 2 = 1 →
    S.IsState (∑ a, c a • ψ a) ∧ S.energy (∑ a, c a • ψ a) ≤ E}

noncomputable def mean {N : ℕ} (f ψ : (Fin N → Space) → ℝ) : ℝ :=
  ∫ x, f x * ψ x ^ 2

/-- The value of `A` in the ground state, or its least value if there are several: the lower limit of
`A ψ` as the energy of `ψ` tends to the lowest. -/
noncomputable def Particles.groundValue {N : ℕ} (S : Particles N) (A : ((Fin N → Space) → ℝ) → ℝ) : ℝ :=
  sSup {a | ∃ ε > 0, ∀ ψ, S.IsState ψ → S.energy ψ ≤ S.groundEnergy + ε → a ≤ A ψ}

noncomputable def nuclei : List (ℝ × Space) :=
  [(3, !₂[2.209, -1.043, -0.266]), (3, !₂[-0.002, 2.922, 3.861]), (3, !₂[-1.925, -2.156, 1.34]),
   (1, !₂[-1.284, 1.74, -6.76]), (1, !₂[-0.255, 2.804, -6.77]), (1, !₂[0.692, -3.714, -1.273])]

noncomputable def quantity : ℝ :=
  (molecule 12 6 nuclei).groundEnergy

def Claim (bound : ℝ) : Prop :=
  bound ≤ quantity
```

## Numerical facts

These assertions were checked in ball arithmetic. The proof assumes them, as the proposition `Facts` about exact real numbers, with their definitions in the namespace `Numerics`. A body of `...` stands for an array in the certificate.

```python
def ex(a:Nat)->Real: ...
def ce(a:Nat,k:Nat)->Real: ...
def raw(i:Nat,a:Nat)->Real: ...
def wa(k:Nat)->Real: ...
def wc(k:Nat)->Real: ...
def wq(a:Nat,k:Nat)->Real: ...
def kn(a:Nat,j:Nat)->Real: ...
def co(a:Nat,j:Nat)->Real: ...
def ra(a:Nat)->Real: ...
def off(a:Nat)->Real: ...
def X(a:Nat,k:Nat)->Real:
    return (2.209 if k==0 else -1.043 if k==1 else -0.266) if a==0 else (-0.002 if k==0 else 2.922 if k==1 else 3.861) if a==1 else (-1.925 if k==0 else -2.156 if k==1 else 1.34) if a==2 else (-1.284 if k==0 else 1.74 if k==1 else -6.76) if a==3 else (-0.255 if k==0 else 2.804 if k==1 else -6.77) if a==4 else (0.692 if k==0 else -3.714 if k==1 else -1.273)
def Z(a:Nat)->Real:
    return 3 if a<3 else 1
def th(a:Nat)->Real:
    return 0.5 if a==3 or a==4 else 1
def DD(a:Nat,b:Nat)->Real:
    return sum((X(a,k)-X(b,k))**2 for k in range(3))
nr=sum(Z(a)*Z(b)/sqrt(DD(b,a)) for a in range(6) for b in range(a))
def gr(i:Nat)->Real:
    return exp(real(i)/160000)-1
def tm(a:Nat,j:Nat,n:Nat,r:Real)->Real:
    return co(a,j)*max(kn(a,j)-r,0)**n
def lo(a:Nat,n:Nat,l:Real,h:Real)->Real:
    return sum(min(tm(a,j,n,l),tm(a,j,n,h)) for j in range(30))
def hi(a:Nat,n:Nat,l:Real,h:Real)->Real:
    return sum(max(tm(a,j,n,l),tm(a,j,n,h)) for j in range(30))
def ph(a:Nat,r:Real)->Real:
    return sum(wc(k)*wq(a,k)*exp(-wa(k)*r**2) for k in range(30))
def ww(r:Real)->Real:
    return sum(wc(k)*exp(-wa(k)*r**2) for k in range(30))
def cell(a:Nat,l:Real,h:Real)->Real:
    v=ph(a,h)-hi(a,1,l,h)-hi(a,2,l,h)**2/th(a)/2+off(6)*(th(a) if h<ra(a) else 0)+off(a)
    return lo(a,2,l,h)-Z(a)+min(l*v,h*v)
assert all(0<wa(k) and 0<=wc(k) and all(0<=wq(a,k) for a in range(6)) for k in range(30))
assert all(ww(gr(i))*gr(i+1)<=1 for i in range(2240000)) and sum(wc(k)/wa(k) for k in range(30))<=gr(2240000)
assert all(0<=cell(a,gr(i),gr(i+1)) and 0<=lo(a,1,gr(i),gr(i+1)) and 0<=lo(a,2,gr(i),gr(i+1)) for i in range(2240000) for a in range(6))
assert all(0<=off(6) and 0<=off(a) and Z(a)<=off(a)*gr(2240000) and ra(a)<=gr(2240000) and all(kn(a,j)<=ra(a) for j in range(30)) for a in range(6))
assert all((a==4 and b==3) or ra(a)+ra(b)<=sqrt(DD(a,b)) for a in range(6) for b in range(a))
cst=sum(wc(k)*(12+sum(wq(a,k)*wq(b,k)*exp(-wa(k)*DD(a,b)) for a in range(6) for b in range(6)))/2 for k in range(30))
LB=nr-cst-12*(off(6)+sum(off(a) for a in range(6)))
def ov(a:Real,b:Real,d:Real)->Real:
    return exp(-(a*b/(a+b))*d)*sqrt(pi/(a+b))**3
def bo(p:Real,d:Real)->Real:
    return 2/sqrt(pi)*sqrt(p)*boys(0,p*d)
@table(46,46)
def S(a:Nat,b:Nat)->Real:
    return ov(ex(a),ex(b),sum((ce(a,k)-ce(b,k))**2 for k in range(3)))
@table(46,46,3)
def P(a:Nat,b:Nat,k:Nat)->Real:
    return (ex(a)*ce(a,k)+ex(b)*ce(b,k))/(ex(a)+ex(b))
def T(a:Nat,b:Nat,k:Nat)->Real:
    return 4*ex(a)*ex(b)*S(a,b)*((P(a,b,k)-ce(a,k))*(P(a,b,k)-ce(b,k))+1/(2*(ex(a)+ex(b))))
def V(a:Nat,b:Nat,c:Nat)->Real:
    return S(a,b)*bo(ex(a)+ex(b),sum((P(a,b,k)-X(c,k))**2 for k in range(3)))
@table(46,46,46,46)
def ER(a:Nat,b:Nat,c:Nat,d:Nat)->Real:
    return S(a,b)*S(c,d)*bo((ex(a)+ex(b))*(ex(c)+ex(d))/((ex(a)+ex(b))+(ex(c)+ex(d))),sum((P(a,b,k)-P(c,d,k))**2 for k in range(3)))
@table(7,6,46)
def Q(s:Nat,i:Nat,c:Nat)->Real:
    return 0 if s==0 else Q(s-1,i,c) if i<s-1 else raw(i,c)-sum(sum(raw(i,a)*Q(s-1,j,b)*S(a,b) for a in range(46) for b in range(46))/sum(Q(s-1,j,a)*Q(s-1,j,b)*S(a,b) for a in range(46) for b in range(46))*Q(s-1,j,c) for j in range(s-1))
@table(7,6)
def NN(s:Nat,i:Nat)->Real:
    return sum(Q(s,i,a)*Q(s,i,b)*S(a,b) for a in range(46) for b in range(46))
@table(6,46)
def C(i:Nat,a:Nat)->Real:
    return Q(6,i,a)/sqrt(NN(6,i))
def EE(i:Nat,j:Nat,k:Nat,l:Nat)->Real:
    return sum(C(i,a)*C(j,b)*sum(C(k,c)*C(l,d)*ER(a,b,c,d) for c in range(46) for d in range(46)) for a in range(46) for b in range(46))
def TT(i:Nat,j:Nat,k:Nat)->Real:
    return sum(C(i,a)*C(j,b)*T(a,b,k) for a in range(46) for b in range(46))
def VV(i:Nat,j:Nat,k:Nat)->Real:
    return sum(C(i,a)*C(j,b)*V(a,b,k) for a in range(46) for b in range(46))
def W(i:Nat,j:Nat)->Real:
    return EE(i%6,i%6,j%6,j%6)-(EE(i%6,j%6,j%6,i%6) if i//6==j//6 else 0)
UB=nr+sum(sum(TT(i%6,i%6,k) for k in range(3))/2+sum(W(i,j) for j in range(12))/2-sum(Z(a)*VV(i%6,i%6,a) for a in range(6)) for i in range(12))
assert all(0<ex(a) for a in range(46))
assert all(0<NN(s,i) for s in range(7) for i in range(s))
assert -39.0860<=show(LB) and show(UB)< -24.0055
```

The certificate's arrays, by value or by size: ex: 46; ce: 46 × 3; raw: 6 × 46; wa: 30; wc: 30; wq: 6 × 30; kn: 6 × 30; co: 6 × 30; ra = [2.25, 3.5, 2.31, 4.0, 4.0, 0.98]; off: 7.

The calls to `show` printed:

```text
[-39.08593648645723278474850 +/- 1.03e-24]
[-24.00553911985552527676864 +/- 3.73e-24]
```

## Proof

Comments that start with `-->` or `/->` are Lean's own output: what is new in the first goal and its hypotheses before the next tactic, apart from very long entries. In them, … is a subterm that hasn't changed since that goal or hypothesis was last shown.

```lean
noncomputable section
open Real Finset Numerics Filter Topology
section
variable {α β:Type} [MeasureSpace α] [MeasureSpace β] {f g:α→ℝ} {u v:ℝ}
structure HI (f:α→ℝ) (v:ℝ):Prop where
 i:Integrable f
 e:∫ x,f x=v
lemma HI.c (h:HI f u) (a:∀x,g x=f x) (b:v=u):HI g v:=by rwa [funext a,b]
lemma HI.add (h:HI f u) (k:HI g v):HI (fun x=>f x+g x) (u+v):=⟨h.i.add k.i,by rw [integral_add h.i k.i,h.e,k.e]⟩
lemma HI.sub (h:HI f u) (k:HI g v):HI (fun x=>f x-g x) (u-v):=⟨h.i.sub k.i,by rw [integral_sub h.i k.i,h.e,k.e]⟩
lemma HI.m (h:HI f u) (c:ℝ):HI (fun x=>c*f x) (c*u):=⟨h.i.const_mul c,by rw [integral_const_mul,h.e]⟩
lemma HI.d (h:HI f u) (c:ℝ):HI (fun x=>f x/c) (u/c):=⟨h.i.div_const c,by rw [integral_div,h.e]⟩
lemma HS {ι:Type} (s:Finset ι) {f:ι→α→ℝ} {v:ι→ℝ} (h:∀i∈s,HI (f i) (v i)):HI (fun x=>∑i∈s,f i x) (∑i∈s,v i):=
 ⟨integrable_finset_sum _ fun i a=>(h i a).i,by rw [integral_finset_sum _ fun i a=>(h i a).i];exact sum_congr rfl fun i a=>(h i a).e⟩
lemma HI.le (h:HI f u) (k:HI g v) (l:∀ᵐ x,f x≤g x):u≤v:=h.e ▸ k.e ▸ integral_mono_ae h.i k.i l
lemma HI.nn (h:HI f u) (l:∀x,0≤f x):0≤u:=h.e ▸ integral_nonneg l
lemma HI.map (h:HI f u) (e:β≃ᵐα) (m:MeasurePreserving e):HI (fun x=>f (e x)) u:=⟨m.integrable_comp_of_integrable h.i,(m.integral_comp' f).trans h.e⟩
variable [SigmaFinite (volume:Measure α)] [SigmaFinite (volume:Measure β)]
lemma HI.pr {g:β→ℝ} (h:HI f u) (k:HI g v):HI (fun x:α×β=>f x.1*g x.2) (u*v):=⟨h.i.mul_prod k.i,by rw [←h.e,←k.e];exact integral_prod_mul f g⟩
lemma HP {n} {f:Fin n→α→ℝ} {v:Fin n→ℝ} (h:∀i,HI (f i) (v i)):HI (fun x:Fin n→α=>∏i,f i (x i)) (∏i,v i) := …  -- left out, as it's much like another proof
lemma subs {p:ℝ} (hp:0 < p) (d:ℝ):∫ t in Set.Ioi (0:ℝ),ov p (t^2) d=√(π/p)^3*√p*∫ u in (0:ℝ)..1,exp (-(p*d)*u^2):=by
 let F:=fun u:ℝ=>∫ u in (0:ℝ)..u,exp (-(p*d)*u^2)
 have D u:HasDerivAt F (exp (-(p*d)*u^2)) u:=(Continuous.integral_hasStrictDerivAt (f:=fun u=>exp (-(p*d)*u^2)) (by fun_prop) 0 u).hasDerivAt
 have L:Tendsto (fun t:ℝ=>t/√(p+t^2)) atTop (𝓝 1):=by
  have:=(((tendsto_atTop_add_const_left _ p (tendsto_pow_atTop two_ne_zero)).const_div_atTop p).const_sub 1).sqrt
  --> this : Tendsto (fun x => √(1 - p / (p + x ^ 2))) atTop (𝓝 √(1 - 0))
  rw [sub_zero,sqrt_one] at this
  --> this : Tendsto (fun x => √(1 - p / (p + x ^ 2))) atTop (𝓝 1)
  apply this.congr'
  --> ⊢ (fun x => √(1 - p / (p + x ^ 2))) =ᶠ[atTop] fun t => t / √(p + t ^ 2)
  filter_upwards [eventually_gt_atTop 0] with t h
  --> t : ℝ;  h : 0 < t  ⊢ √(1 - p / (p + t ^ 2)) = t / √(p + t ^ 2)
  rw [one_sub_div (by positivity),add_sub_cancel_left,sqrt_div (sq_nonneg _),sqrt_sq h.le]
 rw [integral_Ioi_of_hasDerivAt_of_nonneg' (g':=fun t=>ov p (t^2) d) ?_ (fun t _=>by unfold ov;positivity) (((D 1).continuousAt.tendsto.comp L).const_mul (√(π/p)^3*√p))]
 --> ⊢ √(π / p) ^ 3 * √p * F 1 - √(π / p) ^ 3 * √p * (F ∘ fun t => t / √(p + t ^ 2)) 0 = …
 · simp [F]
 --> ⊢ ∀ x ∈ Set.Ici 0, HasDerivAt (fun x => √(π / p) ^ 3 * √p * (F ∘ fun t => t / √(p + t ^ 2)) x) (ov p (x ^ 2) d) x
 intro t _
 --> t : ℝ;  a✝ : t ∈ Set.Ici 0
 --> ⊢ HasDerivAt (fun x => √(π / p) ^ 3 * √p * (F ∘ fun t => t / √(p + t ^ 2)) x) (ov p (t ^ 2) d) t
 have q:0 < p+t^2:=by positivity
 refine (((D _).comp t ((hasDerivAt_id' t).fun_div (((hasDerivAt_pow 2 t).const_add p).sqrt q.ne') (by positivity))).const_mul _).congr_deriv ?_
 --> ⊢ √(π / p) ^ 3 * √p * (rexp (-(p * d) * (t / √(p + t ^ 2)) ^ 2) * ((1 * √(p + t ^ 2) - t * (↑2 * t ^ (2 - 1) / (2 * √(p + t ^ 2)))) / √(p + t ^ 2) ^ 2)) = ov p (t ^ 2) d
 rw [ov,show -(p*d)*(t/√(p+t^2))^2= -(p*t^2/(p+t^2))*d by rw [div_pow,sq_sqrt q.le];ring,sqrt_div pi_pos.le,sqrt_div pi_pos.le]
 --> ⊢ (√π / √p) ^ 3 * √p * (rexp (-(p * t ^ 2 / (p + t ^ 2)) * d) * …) = rexp (-(p * t ^ 2 / (p + t ^ 2)) * d) * (√π / √(p + t ^ 2)) ^ 3
 norm_num;field_simp;rw [sq_sqrt q.le,sq_sqrt hp.le];/-> ⊢ p + t ^ 2 - t ^ 2 = p -/ ring
lemma coul {r:α→ℝ} {p d M:ℝ} (hp:0 < p) (hM:0<M) (mf:Measurable f) (mr:Measurable r) (nf:∀x,0≤f x) (nr:∀x,0≤r x)
 (h:∀t>0,HI (fun x=>f x*exp (-t*r x^2)) (M*ov p t d)):HI (fun x=>f x/r x) (M*√(π/p)^3*bo p d):=by
 have a:∀ᵐ t:ℝ ∂volume.restrict (Set.Ioi 0),HI (fun x=>f x*exp (-t^2*r x^2)) (M*ov p (t^2) d):=(ae_restrict_mem measurableSet_Ioi).mono fun t k=>h _ (pow_pos k 2)
 have b:IntegrableOn (fun t=>ov p (t^2) d) (Set.Ioi 0):=by
  apply Integrable.of_integral_ne_zero
  --> ⊢ ∫ (a : ℝ) in Set.Ioi 0, ov p (a ^ 2) d ≠ 0
  rw [subs hp]
  --> ⊢ √(π / p) ^ 3 * √p * ∫ (u : ℝ) in 0..1, rexp (-(p * d) * u ^ 2) ≠ 0
  have:0<∫ u in (0:ℝ)..1,exp (-(p*d)*u^2):=intervalIntegral.intervalIntegral_pos_of_pos (Continuous.intervalIntegrable (by fun_prop) _ _) (fun _=>exp_pos _) one_pos
  positivity
 have I:Integrable (Function.uncurry fun (t:ℝ) x=>f x*exp (-t^2*r x^2)) ((volume.restrict (Set.Ioi 0)).prod volume):=by
  refine (integrable_prod_iff (Measurable.aestronglyMeasurable (by fun_prop))).2 ⟨a.mono fun t k=>k.i,(b.const_mul M).congr (a.mono fun t k=>?_)⟩
  --> t : ℝ;  k : HI (fun x => f x * rexp (-t ^ 2 * r x ^ 2)) (M * ov p (t ^ 2) d)
  --> ⊢ (fun x => M * ov p (x ^ 2) d) t = (fun x => ∫ (y : α), ‖Function.uncurry (fun t x => f x * rexp (-t ^ 2 * r x ^ 2)) (x, y)‖) t
  simpa [abs_of_nonneg (nf _)] using k.e.symm
 have J:HI (fun x=>∫ t in Set.Ioi (0:ℝ),f x*exp (-t^2*r x^2)) _:=⟨I.integral_prod_right,(integral_integral_swap I).symm.trans (integral_congr_ae (a.mono fun t k=>k.e))⟩
 --> J : HI (fun x => ∫ (t : ℝ) in Set.Ioi 0, f x * rexp (-t ^ 2 * r x ^ 2)) (∫ (a : ℝ) in Set.Ioi 0, M * ov p (a ^ 2) d)
 refine (J.m (2/√π)).c (fun x=>?_) ?_
 --> x : α  ⊢ f x / r x = 2 / √π * ∫ (t : ℝ) in Set.Ioi 0, f x * rexp (-t ^ 2 * r x ^ 2)
 · simp_rw [show ∀t:ℝ,-t^2*r x^2= -r x^2*t^2 from fun t=>by ring]
   --> ⊢ f x / r x = 2 / √π * ∫ (t : ℝ) in Set.Ioi 0, f x * rexp (-r x ^ 2 * t ^ 2)
   rw [integral_const_mul,integral_gaussian_Ioi,sqrt_div pi_pos.le,sqrt_sq (nr x)];/-> ⊢ f x / r x = 2 / √π * (f x * (√π / r x / 2)) -/ field_simp
 --> ⊢ M * √(π / p) ^ 3 * bo p d = 2 / √π * ∫ (a : ℝ) in Set.Ioi 0, M * ov p (a ^ 2) d
 · rw [integral_const_mul,subs hp];simp [bo,boys];/-> ⊢ M * √(π / p) ^ 3 * (2 / √π * √p * ∫ (t : ℝ) in 0..1, rexp (-(p * d * t ^ 2))) = 2 / √π * (M * (√(π / p) ^ 3 * √p * ∫ (t : ℝ) in 0..1, rexp (-(p * d * t ^ 2)))) -/ ring
end
def G (a:ℝ) (A x:Space):=exp (-a*‖x-A‖^2)
lemma ns (x:Space):‖x‖^2=∑k,x k^2:=by simp [EuclideanSpace.norm_sq_eq]
lemma Gp (a A x):G a A x=∏k,exp (-a*(x k-A k)^2):=by rw [G,ns,mul_sum,exp_sum];rfl
def mid (a b:ℝ) (A B:Space):Space:=WithLp.toLp 2 fun k=>(a*A k+b*B k)/(a+b)
lemma GG {a b:ℝ} (h:0 < a+b) (A B x):G a A x*G b B x=exp (-(a*b/(a+b))*‖A-B‖^2)*G (a+b) (mid a b A B) x:=by
 simp only [G,←exp_add,ns,Fin.sum_univ_three,mid,PiLp.sub_apply];congr 1;field_simp;ring
lemma H3 {f:Fin 3→ℝ→ℝ} {v:Fin 3→ℝ} (h:∀i,HI (f i) (v i)):HI (fun x:Space=>∏i,f i (x i)) (∏i,v i):=(HP h).map (MeasurableEquiv.toLp 2 _).symm (PiLp.volume_preserving_ofLp _)
section
variable {a b:ℝ} (ha:0 < a)
include ha
lemma g0:HI (fun x=>exp (-a*x^2)) √(π/a):=⟨integrable_exp_neg_mul_sq ha,integral_gaussian a⟩
lemma g1 (c:ℝ):HI (fun x=>exp (-a*(x-c)^2)) √(π/a):=(g0 ha).map (MeasurableEquiv.subRight c) (measurePreserving_sub_right _ c)
lemma g2 (c A B:ℝ):HI (fun x=>(x-A)*(x-B)*exp (-a*(x-c)^2)) (((c-A)*(c-B)+1/(2*a))*√(π/a)):=by
 let s:=2*c-A-B
 have i:=integrable_mul_exp_neg_mul_sq ha
 --> i : Integrable (fun x => x * rexp (-a * x ^ 2)) volume
 have j:Integrable fun x:ℝ=>x^2*exp (-a*x^2):=by simpa using integrable_rpow_mul_exp_neg_mul_sq ha (s:=2) (by norm_num)
 have k:Integrable fun x:ℝ=>exp (-a*x^2)-2*a*(x^2*exp (-a*x^2)+s*(x*exp (-a*x^2))):=(g0 ha).i.sub ((j.add (i.const_mul s)).const_mul _)
 have z:HI _ 0:=⟨k,integral_eq_zero_of_hasDerivAt_of_integrable (fun x=>by
  --> x : ℝ
  --> ⊢ HasDerivAt ((fun x => x * rexp (-a * x ^ 2)) + fun x => s * rexp (-a * x ^ 2)) (rexp (-a * x ^ 2) - 2 * a * (x ^ 2 * rexp (-a * x ^ 2) + s * (x * rexp (-a * x ^ 2)))) x
  have d:=((hasDerivAt_pow 2 x).const_mul (-a)).exp
  --> d : HasDerivAt (fun x => rexp (-a * x ^ 2)) (rexp (-a * x ^ 2) * (-a * (↑2 * x ^ (2 - 1)))) x
  exact (((hasDerivAt_id' x).mul d).add (d.const_mul s)).congr_deriv (by norm_num;ring)) k (i.add ((g0 ha).i.const_mul s))⟩
 --> z : HI (fun x => rexp (-a * x ^ 2) - 2 * a * (x ^ 2 * rexp (-a * x ^ 2) + s * (x * rexp (-a * x ^ 2)))) 0
 refine ((((g0 ha).m ((c-A)*(c-B)+1/(2*a))).sub (z.d (2*a))).map (MeasurableEquiv.subRight c) (measurePreserving_sub_right _ c)).c (fun x=>?_) (by simp)
 --> x : ℝ
 --> ⊢ … = ((c - A) * (c - B) + 1 / (2 * a)) * rexp (-a * (MeasurableEquiv.subRight c) x ^ 2) - (rexp (-a * (MeasurableEquiv.subRight c) x ^ 2) - 2 * a * ((MeasurableEquiv.subRight c) x ^ 2 * rexp (-a * (MeasurableEquiv.subRight c) x ^ 2) + s * ((MeasurableEquiv.subRight c) x * rexp (-a * (MeasurableEquiv.subRight c) x ^ 2)))) / (2 * a)
 rw [show MeasurableEquiv.subRight c x=x-c from rfl];simp only [s];field_simp;/-> ⊢ (x - A) * (x - B) * a * 2 = a * (c - A) * (c - B) * 2 + 1 - (1 - a * (x - c) * 2 * (x - c + (c * 2 - A - B))) -/ ring
lemma G0 (A):HI (G a A) (√(π/a)^3):=(H3 fun k=>g1 ha (A k)).c (Gp a A) (by simp)
lemma G2 (P:Space) (k) (A B:ℝ):HI (fun x:Space=>(x k-A)*(x k-B)*G a P x) (((P k-A)*(P k-B)+1/(2*a))*√(π/a)^3):=by
 have h i:HI (fun x=>(if i=k then (x-A)*(x-B) else 1)*exp (-a*(x-P i)^2)) ((if i=k then (P i-A)*(P i-B)+1/(2*a) else 1)*√(π/a)):=by
  split_ifs
  --> h✝ : i = k
  --> ⊢ HI (fun x => (x - A) * (x - B) * rexp (-a * (x - P.ofLp i) ^ 2)) (((P.ofLp i - A) * (P.ofLp i - B) + 1 / (2 * a)) * √(π / a))
  exacts [g2 ha _ _ _,(g1 ha _).m 1]
 exact (H3 h).c (fun x=>by rw [prod_mul_distrib,Gp];simp) (by rw [prod_mul_distrib];/-> ⊢ … * √(π / a) ^ 3 = (∏ x, if x = k then (P.ofLp x - A) * (P.ofLp x - B) + 1 / (2 * a) else 1) * ∏ x, √(π / a) -/ simp)
lemma GO (hb:0 < b) (A B):HI (fun x=>G a A x*G b B x) (ov a b (‖A-B‖^2)):=((G0 (add_pos ha hb) _).m _).c (GG (add_pos ha hb) A B) rfl
lemma GV (A B):HI (fun x=>G a A x/‖x-B‖) (√(π/a)^3*bo a (‖A-B‖^2)):=by
 simpa using coul (f:=G a A) (r:=fun x=>‖x-B‖) ha one_pos (by unfold G;fun_prop) (by fun_prop) (fun _=>exp_nonneg _) (fun _=>norm_nonneg _) fun t h=>(GO ha h A B).c (fun _=>rfl) (one_mul _)
lemma GEE (hb:0 < b) (A B):HI (fun x:Space×Space=>G a A x.1*G b B x.2/‖x.1-x.2‖) (√(π/a)^3*√(π/b)^3*bo (a*b/(a+b)) (‖A-B‖^2)):=by
 refine (coul (f:=fun x:Space×Space=>G a A x.1*G b B x.2) (r:=fun x=>‖x.1-x.2‖) (p:=a*b/(a+b)) (d:=‖A-B‖^2) (M:=√(π/(a+b))^3) (by positivity) (by positivity) (by unfold G;fun_prop) (by fun_prop) (fun _=>by unfold G;positivity) (fun _=>norm_nonneg _) fun t h=>?_).c (fun _=>rfl) ?_
 --> t : ℝ;  h : t > 0
 --> ⊢ HI (fun x => G a A x.1 * G b B x.2 * rexp (-t * ‖x.1 - x.2‖ ^ 2)) (√(π / (a + b)) ^ 3 * ov (a * b / (a + b)) t (‖A - B‖ ^ 2))
 · have I:Integrable fun x:Space×Space=>G a A x.1*G b B x.2*exp (-t*‖x.1-x.2‖^2):=((G0 ha A).pr (G0 hb B)).i.mul_bdd (c:=1) (by fun_prop) (ae_of_all _ fun x=>by simp;/-> x : Space × Space  ⊢ 0 ≤ t * ‖x.1 - x.2‖ ^ 2 -/ positivity)
   refine ⟨I,(integral_prod _ I).trans ?_⟩
   --> ⊢ ∫ (x : Space) (y : Space), G a A (x, y).1 * G b B (x, y).2 * rexp (-t * ‖(x, y).1 - (x, y).2‖ ^ 2) = √(π / (a + b)) ^ 3 * …
   have e x:∫ y,G a A x*G b B y*exp (-t*‖x-y‖^2)=√(π/(b+t))^3*(G a A x*G (b*t/(b+t)) B x):=
    (((GO hb h B x).m (G a A x)).c (fun y=>by simp only [G,norm_sub_rev x y];ring) (by simp only [G,ov,norm_sub_rev B x];ring)).e
   simp only [e]
   --> ⊢ ∫ (x : Space), √(π / (b + t)) ^ 3 * (G a A x * G (b * t / (b + t)) B x) = …
   rw [((GO ha (by positivity) A B).m _).e,ov,ov,mul_left_comm,mul_left_comm (_^3)]
   --> ⊢ rexp (-(a * (b * t / (b + t)) / (a + b * t / (b + t))) * ‖A - B‖ ^ 2) * (√(π / (b + t)) ^ 3 * √(π / (a + b * t / (b + t))) ^ 3) = rexp (-(a * b / (a + b) * t / (a * b / (a + b) + t)) * ‖A - B‖ ^ 2) * (√(π / (a + b)) ^ 3 * √(π / (a * b / (a + b) + t)) ^ 3)
   congr 1
   --> ⊢ rexp (-(a * (b * t / (b + t)) / (a + b * t / (b + t))) * ‖A - B‖ ^ 2) = rexp (-(a * b / (a + b) * t / (a * b / (a + b) + t)) * ‖A - B‖ ^ 2)
   · congr 3;field_simp;/-> ⊢ a * b + t * (a + b) = a * (b + t) + b * t -/ ring
   --> ⊢ √(π / (b + t)) ^ 3 * √(π / (a + b * t / (b + t))) ^ 3 = √(π / (a + b)) ^ 3 * √(π / (a * b / (a + b) + t)) ^ 3
   · rw [←mul_pow,←mul_pow,←sqrt_mul (by positivity),←sqrt_mul (by positivity)];congr 2;field_simp;/-> ⊢ b * a + t * (a + b) = (b + t) * a + b * t -/ ring
 --> ⊢ √(π / a) ^ 3 * √(π / b) ^ 3 * bo (a * b / (a + b)) (‖A - B‖ ^ 2) = √(π / (a + b)) ^ 3 * √(π / (a * b / (a + b))) ^ 3 * bo (a * b / (a + b)) (‖A - B‖ ^ 2)
 · rw [←mul_pow,←mul_pow,←sqrt_mul (by positivity),←sqrt_mul (by positivity)];congr 3;/-> ⊢ π / a * (π / b) = π / (a + b) * (π / (a * b / (a + b))) -/ field_simp
end
def pt (f:ℕ→ℝ):Space:=WithLp.toLp 2 fun k=>f k
def Nu (a:ℕ):=pt (X a)
abbrev Cf:=Fin 12→Space
abbrev ek (k:Fin 3):Space:=EuclideanSpace.single k 1
def dd (ψ:Cf→ℝ) (i:Fin 12) (k:Fin 3) (x:Cf):=fderiv ℝ ψ x (Pi.single i (ek k))
lemma nD (a b):‖Nu a-Nu b‖^2=DD a b:=by rw [ns,DD,sum_range];/-> ⊢ ∑ k, (Nu a - Nu b).ofLp k ^ 2 = ∑ i, (X a ↑i - X b ↑i) ^ 2 -/ rfl
lemma nuc:nuclei=(List.range 6).map fun a=>(Z a,Nu a):=by
 simp [nuclei,List.range_succ,Z,Nu,pt,funext_iff,Fin.forall_fin_succ,X]
 all_goals norm_num
abbrev Mo:=molecule 12 6 nuclei
lemma pot (x:Cf):Mo.potential x=∑i,((∑j∈Iio i,1/‖x i-x j‖)-∑a∈range 6,Z a/‖x i-Nu a‖)+nr:=by
 change coulomb _ _+_=_
 --> ⊢ coulomb nuclei x + nuclearRepulsion nuclei = …
 rw [nuc];congr 1
 --> ⊢ nuclearRepulsion (List.map (fun a => (Z a, Nu a)) (List.range 6)) = nr
 simp [nr,←nD,nuclearRepulsion,List.range_succ,sum_range_succ];ring
lemma hpot {f:Cf→ℝ} {n:ℝ} {w:Fin 12→Fin 12→ℝ} {v:Fin 12→ℕ→ℝ} (N:HI f n) (W:∀i j,j≠i→HI (fun x=>f x/‖x i-x j‖) (w i j)) (V:∀i a,HI (fun x=>f x/‖x i-Nu a‖) (v i a)):
 HI (fun x=>Mo.potential x*f x) (∑i,(∑j∈Iio i,w i j-∑a∈range 6,Z a*v i a)+nr*n):=by
 refine ((HS univ fun i _=>(HS (Iio i) fun j h=>W i j (mem_Iio.1 h).ne).sub (HS (range 6) fun a _=>(V i a).m (Z a))).add (N.m nr)).c (fun x=>?_) rfl
 --> x : Cf
 --> ⊢ Mo.potential x * f x = ∑ i, (∑ i_1 < i, f x / ‖x i - x i_1‖ - ∑ i_1 ∈ range 6, Z i_1 * (f x / ‖x i - Nu i_1‖)) + nr * f x
 simp only [pot,add_mul,sum_mul,sub_mul,div_mul_eq_mul_div,one_mul,mul_div_assoc]
lemma one {f:Fin 12→Space→ℝ} {v:Fin 12→ℝ} (h:∀k,HI (f k) (v k)) (i:Fin 12) {g:Space→ℝ} {u} (H:HI g u):HI (fun x:Cf=>g (x i)*∏k,f (i.succAbove k) (x (i.succAbove k))) (u*∏k,v (i.succAbove k)):=
 (H.pr (HP fun k=>h (i.succAbove k))).map _ (volume_preserving_piFinSuccAbove (fun _=>Space) i)
lemma oneV {f:Fin 12→Space→ℝ} {v:Fin 12→ℝ} (h:∀k,HI (f k) (v k)) (i:Fin 12) {A u} (H:HI (fun x=>f i x/‖x-A‖) u):HI (fun x:Cf=>(∏k,f k (x k))/‖x i-A‖) (u*∏k,v (i.succAbove k)):=
 (one h i H).c (fun x=>by rw [Fin.prod_univ_succAbove _ i];ring) rfl
lemma two {f:Fin 12→Space→ℝ} {v:Fin 12→ℝ} (h:∀k,HI (f k) (v k)) {i j:Fin 12} (n:j≠i) {u} (H:HI (fun x:Space×Space=>f i x.1*f j x.2/‖x.1-x.2‖) u):HI (fun x:Cf=>(∏k,f k (x k))/‖x i-x j‖) (u*∏k,if k=i∨k=j then 1 else v k):=by
 obtain ⟨j,rfl⟩:=Fin.exists_succAbove_eq n
 --> j : Fin 11;  n : i.succAbove j ≠ i;  H : HI (fun x => f i x.1 * f (i.succAbove j) x.2 / ‖x.1 - x.2‖) u
 --> ⊢ HI (fun x => (∏ k, f k (x k)) / ‖x i - x (i.succAbove j)‖) (u * ∏ k, if k = i ∨ k = i.succAbove j then 1 else v k)
 have a:=(H.pr (HP fun k=>h (i.succAbove (j.succAbove k)))).map _ (volume_preserving_prodAssoc.symm _)
 --> a : HI (fun x => f i (MeasurableEquiv.prodAssoc.symm x).1.1 * f (i.succAbove j) (MeasurableEquiv.prodAssoc.symm x).1.2 / ‖(MeasurableEquiv.prodAssoc.symm x).1.1 - (MeasurableEquiv.prodAssoc.symm x).1.2‖ * ∏ i_1, f (i.succAbove (j.succAbove i_1)) ((MeasurableEquiv.prodAssoc.symm x).2 i_1)) (u * ∏ i_1, v (i.succAbove (j.succAbove i_1)))
 have b:=a.map ((MeasurableEquiv.refl Space).prodCongr (MeasurableEquiv.piFinSuccAbove (fun _=>Space) j)) ((MeasurePreserving.id volume).prod (volume_preserving_piFinSuccAbove (fun _=>Space) j))
 refine (b.map _ (volume_preserving_piFinSuccAbove (fun _=>Space) i)).c (fun x=>?_) ?_
 --> x : Fin (11 + 1) → Space  ⊢ (long)
 · rw [Fin.prod_univ_succAbove _ i,Fin.prod_univ_succAbove _ j,←mul_assoc,mul_div_right_comm];rfl
 --> ⊢ (u * ∏ k, if k = i ∨ k = i.succAbove j then 1 else v k) = u * ∏ i_1, v (i.succAbove (j.succAbove i_1))
 · rw [Fin.prod_univ_succAbove _ i,Fin.prod_univ_succAbove _ j];/-> ⊢ u * ((if i = i ∨ i = i.succAbove j then 1 else v i) * ((if i.succAbove j = i ∨ i.succAbove j = i.succAbove j then 1 else v (i.succAbove j)) * ∏ i_1, if i.succAbove (j.succAbove i_1) = i ∨ i.succAbove (j.succAbove i_1) = i.succAbove j then 1 else v (i.succAbove (j.succAbove i_1)))) = … -/ simp
lemma dn (x A:Space) (k):HasDerivAt (fun t:ℝ=>‖x+t•ek k-A‖^2) (2*(x k-A k)) 0:=by
 simpa [EuclideanSpace.inner_single_right] using ((((hasDerivAt_id' (0:ℝ)).smul_const (ek k)).const_add x).sub_const A).norm_sq
lemma half (w:Fin 12→Fin 12→ℝ) (h:∀i j,w i j=w j i):∑i,∑j,w i j=2*∑i,∑j∈Iio i,w i j+∑i,w i i := …  -- left out, as it's much like another proof
def gg (a:ℕ):=G (ex a) (pt (ce a))
def dg (k:Fin 3) (a:ℕ) (x:Space):= -2*ex a*(x k-ce a k)*gg a x
def lc (g:ℕ→Space→ℝ) (c:ℕ→ℝ) (x:Space):=∑a∈range 46,c a*g a x
def bi (s:ℕ→ℕ→ℝ) (c d:ℕ→ℝ):=∑a∈range 46,∑b∈range 46,c a*d b*s a b
lemma bil {α ι:Type} [MeasureSpace α] {s t:Finset ι} {f g:ι→α→ℝ} {w:α→ℝ} {v:ι→ι→ℝ} (c d:ι→ℝ) (h:∀a∈s,∀b∈t,HI (fun x=>f a x*g b x/w x) (v a b)):
 HI (fun x=>(∑a∈s,c a*f a x)*(∑b∈t,d b*g b x)/w x) (∑a∈s,∑b∈t,c a*d b*v a b):=
 (HS s fun a i=>HS t fun b j=>(h a i b j).m (c a*d b)).c (fun x=>by rw [sum_mul_sum];simp only [sum_div];congr! 2;ring) rfl
lemma bil1 {α ι:Type} [MeasureSpace α] {s t:Finset ι} {f g:ι→α→ℝ} {v:ι→ι→ℝ} (c d:ι→ℝ) (h:∀a∈s,∀b∈t,HI (fun x=>f a x*g b x) (v a b)):
 HI (fun x=>(∑a∈s,c a*f a x)*(∑b∈t,d b*g b x)) (∑a∈s,∑b∈t,c a*d b*v a b):=by
 simpa only [div_one] using bil (s:=s) (t:=t) (f:=f) (g:=g) (v:=v) (w:=fun _=>1) c d (by simpa using h)
def orb (i:Fin 12):=lc gg (C (i.val%6))
def dor (k) (i:Fin 12):=lc (dg k) (C (i.val%6))
abbrev Pm:=Equiv.Perm (Fin 12)
def SG:Subgroup Pm where
 carrier:={s|∀i,(s i).val/6=i.val/6}
 one_mem' _:=rfl
 mul_mem' a b i:=(a _).trans (b i)
 inv_mem' {s} a i:=by simpa using (a (s⁻¹ i)).symm
@[irreducible] instance fsg:Fintype SG:=Fintype.ofFinite _
def sg (s:SG):ℝ:=((Equiv.Perm.sign s.1:ℤ):ℝ)
lemma sg2 (s):sg s*sg s=1:=by unfold sg;norm_cast;/-> ⊢ ↑(Equiv.Perm.sign ↑s * Equiv.Perm.sign ↑s) = 1 -/ simp
def sw (i j:Fin 12) (h:i.val/6=j.val/6):SG:=⟨Equiv.swap i j,fun k=>by grind⟩
lemma sgw (s i j h) (n:i≠j):sg (s*sw i j h)= -sg s:=by simp [sg,sw,n]
def psi (x:Cf):=∑s:SG,sg s*∏k,orb (s.1 k) (x k)
def nn:ℝ:=Fintype.card SG
lemma pau:Pauli 6 psi:=by
 intro i j n h x
 --> i j : Fin 12;  n : i ≠ j;  h : ↑i < 6 ↔ ↑j < 6;  x : Fin 12 → Space
 --> ⊢ psi (x ∘ ⇑(Equiv.swap i j)) = -psi x
 have e:i.val/6=j.val/6:=by omega
 rw [psi,←Equiv.sum_comp (Equiv.mulRight (sw i j e)),psi,←sum_neg_distrib]
 --> ⊢ ∑ i_1, sg ((Equiv.mulRight (sw i j e)) i_1) * ∏ k, orb (↑((Equiv.mulRight (sw i j e)) i_1) k) ((x ∘ ⇑(Equiv.swap i j)) k) = ∑ x_1, -(sg x_1 * ∏ k, orb (↑x_1 k) (x k))
 refine sum_congr rfl fun s _=>?_
 --> s : ↥SG;  x✝ : s ∈ univ
 --> ⊢ sg ((Equiv.mulRight (sw i j e)) s) * ∏ k, orb (↑((Equiv.mulRight (sw i j e)) s) k) ((x ∘ ⇑(Equiv.swap i j)) k) = -(sg s * ∏ k, orb (↑s k) (x k))
 rw [Equiv.coe_mulRight,sgw _ _ _ _ n,neg_mul,←Equiv.prod_comp (Equiv.swap i j) (fun k=>orb (s.1 k) (x k))];/-> ⊢ -(sg s * ∏ k, orb (↑((fun x => x * sw i j e) s) k) ((x ∘ ⇑(Equiv.swap i j)) k)) = -(sg s * ∏ i_1, orb (↑s ((Equiv.swap i j) i_1)) (x ((Equiv.swap i j) i_1))) -/ rfl
lemma smo:ContDiff ℝ (⊤:ℕ∞) psi:=by
 unfold psi orb lc gg G;simp only [ns];/-> ⊢ ContDiff ℝ ↑⊤ fun x => ∑ x_1, sg x_1 * ∏ x_2, ∑ x_3 ∈ range 46, C (↑(↑x_1 x_2) % 6) x_3 * rexp (-ex x_3 * ∑ x_4, (x x_2 - pt (ce x_3)).ofLp x_4 ^ 2) -/ fun_prop
lemma dpsi (i k x):dd psi i k x=∑s:SG,sg s*(dor k (s.1 i) (x i)*∏l,orb (s.1 (i.succAbove l)) (x (i.succAbove l))):=by
 refine HasDerivAt.unique ((smo.differentiable (by simp) x).hasFDerivAt.hasLineDerivAt _) ?_
 --> ⊢ HasDerivAt (fun t => psi (x + t • Pi.single i (ek k))) (∑ s, …) 0
 refine HasDerivAt.fun_sum fun s _=>HasDerivAt.const_mul _ ?_
 --> s : ↥SG;  x✝ : s ∈ univ
 --> ⊢ HasDerivAt (fun t => ∏ k_1, orb (↑s k_1) ((x + t • Pi.single i (ek k)) k_1)) … 0
 simp only [Fin.prod_univ_succAbove _ i,Pi.add_apply,Pi.smul_apply,Pi.single_eq_same,Pi.single_eq_of_ne (Fin.succAbove_ne i _),smul_zero,add_zero]
 --> ⊢ HasDerivAt (fun t => orb (↑s i) (x i + t • ek k) * ∏ x_1, orb (↑s (i.succAbove x_1)) (x (i.succAbove x_1))) (dor k (↑s i) (x i) * ∏ x_1, orb (↑s (i.succAbove x_1)) (x (i.succAbove x_1))) 0
 unfold orb dor lc
 --> ⊢ HasDerivAt (fun t => (∑ a ∈ range 46, C (↑(↑s i) % 6) a * gg a (x i + t • ek k)) * ∏ x_1, ∑ a ∈ range 46, C (↑(↑s (i.succAbove x_1)) % 6) a * gg a (x (i.succAbove x_1))) ((∑ a ∈ range 46, C (↑(↑s i) % 6) a * dg k a (x i)) * ∏ x_1, ∑ a ∈ range 46, C (↑(↑s (i.succAbove x_1)) % 6) a * gg a (x (i.succAbove x_1))) 0
 refine HasDerivAt.mul_const (HasDerivAt.fun_sum fun a _=>HasDerivAt.const_mul _ ?_) _
 --> a : ℕ;  x✝ : a ∈ range 46  ⊢ HasDerivAt (fun y => gg a (x i + y • ek k)) (dg k a (x i)) 0
 exact ((dn (x i) (pt (ce a)) k).const_mul (-ex a)).exp.congr_deriv (by simp [dg,gg,G,pt];/-> ⊢ rexp (-(ex a * ‖x i - WithLp.toLp 2 fun k => ce a ↑k‖ ^ 2)) * (ex a * (2 * ((x i).ofLp k - ce a ↑k))) = 2 * ex a * ((x i).ofLp k - ce a ↑k) * rexp (-(ex a * ‖x i - WithLp.toLp 2 fun k => ce a ↑k‖ ^ 2)) -/ ring)
lemma ag (s t:Pm) (i j) (h:∀k,k≠i→k≠j→s k=t k):t=s∨t=s*Equiv.swap i j:=by
 obtain ⟨u,rfl⟩:∃u,t=s*u:=⟨s⁻¹*t,by simp⟩
 simp at h
 have a:=h (u i);have b:=h (u j);have c:=u.injective
 by_cases e:u i=i
 · left;refine Equiv.ext fun k=>?_;simp;grind
 · right;refine Equiv.ext fun k=>?_;simp;grind
lemma col (i:Fin 12) (v:Fin 12→Fin 12→ℝ):∑s:SG,v (s.1 i) (s.1 i)=∑s:SG,∑t:SG,sg s*sg t*(v (s.1 i) (t.1 i)*∏k,if s.1 (i.succAbove k)=t.1 (i.succAbove k) then 1 else 0):=by
 refine sum_congr rfl fun s _=>?_
 --> s : ↥SG;  x✝ : s ∈ univ  ⊢ v (↑s i) (↑s i) = …
 rw [Fintype.sum_eq_single s]
 --> ⊢ v (↑s i) (↑s i) = sg s * sg s * (v (↑s i) (↑s i) * ∏ k, if ↑s (i.succAbove k) = ↑s (i.succAbove k) then 1 else 0)
 · simp [sg2]
 --> ⊢ ∀ (x : ↥SG), x ≠ s → sg s * sg x * (v (↑s i) (↑x i) * ∏ k, if ↑s (i.succAbove k) = ↑x (i.succAbove k) then 1 else 0) = 0
 intro t n
 --> t : ↥SG;  n : t ≠ s
 --> ⊢ sg s * sg t * (v (↑s i) (↑t i) * ∏ k, if ↑s (i.succAbove k) = ↑t (i.succAbove k) then 1 else 0) = 0
 rw [Fintype.prod_boole,if_neg];/-> ⊢ sg s * sg t * (v (↑s i) (↑t i) * 0) = 0 -/ simp
 --> ⊢ ¬∀ (i_1 : Fin 11), ↑s (i.succAbove i_1) = ↑t (i.succAbove i_1)
 intro h
 --> h : ∀ (i_1 : Fin 11), ↑s (i.succAbove i_1) = ↑t (i.succAbove i_1)  ⊢ False
 have:=ag s.1 t.1 i i fun k e _=>by obtain ⟨l,rfl⟩:=Fin.exists_succAbove_eq e;/-> l : Fin 11;  e x✝ : i.succAbove l ≠ i  ⊢ ↑s (i.succAbove l) = ↑t (i.succAbove l) -/ exact h l
 --> this : ↑t = ↑s ∨ ↑t = ↑s * Equiv.swap i i
 exact n (Subtype.ext (by simpa [←Equiv.Perm.one_def] using this))
lemma ps (f:Fin 12→ℝ):∑i,∑s:SG,f (s.1 i)=nn*∑i,f i:=by rw [sum_comm];/-> ⊢ ∑ y, ∑ x, f (↑y x) = nn * ∑ i, f i -/ simp [Equiv.sum_comp _ f,nn]
section
variable (F:Facts)
include F
lemma ep {a} (h:a∈range 46):0 < ex a:=F.2.2.2.2.2.1 a (mem_range.1 h)
lemma iS (c d):HI (fun x=>lc gg c x*lc gg d x) (bi S c d):=bil1 c d fun a i b j=>(GO (ep F i) (ep F j) (pt (ce a)) (pt (ce b))).c (fun _=>rfl) (by rw [S,ns,sum_range];/-> ⊢ ov (ex a) (ex b) (∑ i, (ce a ↑i - ce b ↑i) ^ 2) = ov (ex a) (ex b) (∑ k, (pt (ce a) - pt (ce b)).ofLp k ^ 2) -/ rfl)
lemma sy (c d):bi S c d=bi S d c:=by simp only [←(iS F _ _).e,mul_comm]
lemma gs (s):s ≤ 6→∀i < s,∀j < s,i≠j→bi S (Q s i) (Q s j)=0:=by
 induction s with
 --> ⊢ 0 ≤ 6 → ∀ i < 0, ∀ j < 0, i ≠ j → bi S (Q 0 i) (Q 0 j) = 0
 | zero=>simp
 | succ s ih=>
  --> ih : s ≤ 6 → ∀ i < s, ∀ j < s, i ≠ j → bi S (Q s i) (Q s j) = 0
  --> ⊢ s + 1 ≤ 6 → ∀ i < s + 1, ∀ j < s + 1, i ≠ j → bi S (Q (s + 1) i) (Q (s + 1) j) = 0
  intro h i hi j hj n
  --> h : s + 1 ≤ 6;  i : ℕ;  hi : i < s + 1;  j : ℕ;  hj : j < s + 1;  n : i ≠ j
  have ih:=ih (by omega)
  --> ih : ∀ i < s, ∀ j < s, i ≠ j → bi S (Q s i) (Q s j) = 0
  have e i (l:i < s):Q (s+1) i=Q s i:=by funext c;rw [Q];/-> c : ℕ  ⊢ (if s + 1 = 0 then 0 else if i < s + 1 - 1 then Q (s + 1 - 1) i c else raw i c - ∑ j ∈ range (s + 1 - 1), ((∑ a ∈ range 46, ∑ b ∈ range 46, raw i a * Q (s + 1 - 1) j b * S a b) / ∑ a ∈ range 46, ∑ b ∈ range 46, Q (s + 1 - 1) j a * Q (s + 1 - 1) j b * S a b) * Q (s + 1 - 1) j c) = Q s i c -/ simp [l]
  have k j (l:j < s):bi S (Q (s+1) s) (Q s j)=0:=by
   let u m:=bi S (raw s) (Q s m)/bi S (Q s m) (Q s m)
   have q c:Q (s+1) s c=raw s c-∑m∈range s,u m*Q s m c:=by rw [Q];/-> ⊢ (if s + 1 = 0 then 0 else if s < s + 1 - 1 then Q (s + 1 - 1) s c else raw s c - ∑ j ∈ range (s + 1 - 1), ((∑ a ∈ range 46, ∑ b ∈ range 46, raw s a * Q (s + 1 - 1) j b * S a b) / ∑ a ∈ range 46, ∑ b ∈ range 46, Q (s + 1 - 1) j a * Q (s + 1 - 1) j b * S a b) * Q (s + 1 - 1) j c) = … -/ simp [u,bi]
   have z x:lc gg (Q (s+1) s) x=lc gg (raw s) x-∑m∈range s,u m*lc gg (Q s m) x:=by
    simp only [lc,q,sub_mul,sum_sub_distrib,sum_mul,mul_sum,mul_assoc];/-> ⊢ ∑ x_1 ∈ range 46, raw s x_1 * gg x_1 x - ∑ x_1 ∈ range 46, ∑ x_2 ∈ range s, u x_2 * (Q s x_2 x_1 * gg x_1 x) = ∑ a ∈ range 46, raw s a * gg a x - ∑ m ∈ range s, ∑ i ∈ range 46, u m * (Q s m i * gg i x) -/ rw [sum_comm]
   rw [←(iS F _ _).e];simp only [z,sub_mul,sum_mul,mul_assoc]
   --> ⊢ ∫ (x : Space), lc gg (raw s) x * lc gg (Q s j) x - ∑ x_1 ∈ range s, u x_1 * (lc gg (Q s x_1) x * lc gg (Q s j) x) = 0
   rw [((iS F _ _).sub (HS (range s) fun m _=>(iS F (Q s m) (Q s j)).m (u m))).e,sum_eq_single_of_mem j (mem_range.2 l) fun m a b=>by rw [ih m (mem_range.1 a) j l b,mul_zero]]
   --> ⊢ bi S (raw s) (Q s j) - u j * bi S (Q s j) (Q s j) = 0
   exact sub_eq_zero.2 (div_mul_cancel₀ _ (F.2.2.2.2.2.2.1 s (by omega) j l).ne').symm
  rcases Nat.lt_succ_iff_lt_or_eq.1 hi with a|a <;> rcases Nat.lt_succ_iff_lt_or_eq.1 hj with b|b
  --> a : i < s;  b : j < s
  · rw [e i a,e j b,ih i a j b n]
  --> a : i < s;  b : j = s
  · rw [sy F,b,e i a,k i a]
  --> a : i = s;  b : j < s
  · rw [a,e j b,k j b]
  --> a : i = s;  b : j = s
  · omega
lemma oS (i j):HI (fun x=>orb i x*orb j x) (if i.val%6=j.val%6 then 1 else 0):=by
 refine (iS F (C (i.val%6)) (C (j.val%6))).c (fun _=>rfl) ?_
 --> ⊢ (if ↑i % 6 = ↑j % 6 then 1 else 0) = bi S (C (↑i % 6)) (C (↑j % 6))
 have e a b:bi S (C a) (C b)=bi S (Q 6 a) (Q 6 b)/(√(NN 6 a)*√(NN 6 b)):=by simp only [bi,C,sum_div];/-> ⊢ ∑ a_1 ∈ range 46, ∑ b_1 ∈ range 46, Q 6 a a_1 / √(NN 6 a) * (Q 6 b b_1 / √(NN 6 b)) * S a_1 b_1 = ∑ x ∈ range 46, ∑ i ∈ range 46, Q 6 a x * Q 6 b i * S x i / (√(NN 6 a) * √(NN 6 b)) -/ exact sum_congr rfl fun _ _=>sum_congr rfl fun _ _=>by ring
 rw [e];split_ifs with h
 --> h : ↑i % 6 = ↑j % 6  ⊢ 1 = bi S (Q 6 (↑i % 6)) (Q 6 (↑j % 6)) / (√(NN 6 (↑i % 6)) * √(NN 6 (↑j % 6)))
 · have p:=F.2.2.2.2.2.2.1 6 (by omega) (j.val%6) (by omega)
   --> p : 0 < NN 6 (↑j % 6)
   rw [h,mul_self_sqrt p.le];/-> ⊢ 1 = bi S (Q 6 (↑j % 6)) (Q 6 (↑j % 6)) / NN 6 (↑j % 6) -/ exact (div_self p.ne').symm
 --> h : ¬↑i % 6 = ↑j % 6
 --> ⊢ 0 = bi S (Q 6 (↑i % 6)) (Q 6 (↑j % 6)) / (√(NN 6 (↑i % 6)) * √(NN 6 (↑j % 6)))
 · rw [gs F 6 le_rfl _ (by omega) _ (by omega) h,zero_div]
lemma oo (s t:SG) (k):HI (fun x=>orb (s.1 k) x*orb (t.1 k) x) (if s.1 k=t.1 k then 1 else 0):=
 (oS F _ _).c (fun _=>rfl) (if_congr (by have:=s.2 k;have:=t.2 k;omega) rfl rfl)
lemma oT (k i j):HI (fun x=>dor k i x*dor k j x) (TT (i.val%6) (j.val%6) k):=by
 unfold dor lc TT
 --> ⊢ HI (fun x => (∑ a ∈ range 46, C (↑i % 6) a * dg k a x) * ∑ a ∈ range 46, C (↑j % 6) a * dg k a x) (∑ a ∈ range 46, ∑ b ∈ range 46, C (↑i % 6) a * C (↑j % 6) b * T a b ↑k)
 refine bil1 _ _ fun a u b v=>?_
 --> a : ℕ;  u : a ∈ range 46;  b : ℕ;  v : b ∈ range 46  ⊢ HI (fun x => dg k a x * dg k b x) (T a b ↑k)
 have p:=add_pos (ep F u) (ep F v)
 --> p : 0 < ex a + ex b
 refine ((G2 p (mid (ex a) (ex b) (pt (ce a)) (pt (ce b))) k (ce a k) (ce b k)).m (4*ex a*ex b*exp (-(ex a*ex b/(ex a+ex b))*‖pt (ce a)-pt (ce b)‖^2))).c (fun x=>?_) ?_
 --> x : Space
 --> ⊢ dg k a x * dg k b x = 4 * ex a * ex b * rexp (-(ex a * ex b / (ex a + ex b)) * ‖pt (ce a) - pt (ce b)‖ ^ 2) * ((x.ofLp k - ce a ↑k) * (x.ofLp k - ce b ↑k) * G (ex a + ex b) (mid (ex a) (ex b) (pt (ce a)) (pt (ce b))) x)
 · unfold dg gg;rw [mul_mul_mul_comm,GG p];/-> ⊢ -2 * ex a * (x.ofLp k - ce a ↑k) * (-2 * ex b * (x.ofLp k - ce b ↑k)) * (… * …) = 4 * ex a * ex b * rexp (-(ex a * ex b / (ex a + ex b)) * ‖pt (ce a) - pt (ce b)‖ ^ 2) * ((x.ofLp k - ce a ↑k) * (x.ofLp k - ce b ↑k) * G (ex a + ex b) (mid (ex a) (ex b) (pt (ce a)) (pt (ce b))) x) -/ ring
 --> ⊢ T a b ↑k = 4 * ex a * ex b * rexp (-(ex a * ex b / (ex a + ex b)) * ‖pt (ce a) - pt (ce b)‖ ^ 2) * ((((mid (ex a) (ex b) (pt (ce a)) (pt (ce b))).ofLp k - ce a ↑k) * ((mid (ex a) (ex b) (pt (ce a)) (pt (ce b))).ofLp k - ce b ↑k) + 1 / (2 * (ex a + ex b))) * √(π / (ex a + ex b)) ^ 3)
 · simp only [T,S,ov,ns,sum_range,mid,pt,P,PiLp.sub_apply];ring
lemma oV (n i j):HI (fun x=>orb i x*orb j x/‖x-Nu n‖) (VV (i.val%6) (j.val%6) n):=by
 unfold orb lc VV
 --> ⊢ HI (fun x => ((∑ a ∈ range 46, C (↑i % 6) a * gg a x) * ∑ a ∈ range 46, C (↑j % 6) a * gg a x) / ‖x - Nu n‖) (∑ a ∈ range 46, ∑ b ∈ range 46, C (↑i % 6) a * C (↑j % 6) b * V a b n)
 refine bil _ _ fun a u b v=>?_
 --> a : ℕ;  u : a ∈ range 46;  b : ℕ;  v : b ∈ range 46
 --> ⊢ HI (fun x => gg a x * gg b x / ‖x - Nu n‖) (V a b n)
 have p:=add_pos (ep F u) (ep F v)
 --> p : 0 < ex a + ex b
 simp only [gg,GG p,mul_div_assoc (exp _)]
 --> ⊢ HI (fun x => rexp (-(ex a * ex b / (ex a + ex b)) * ‖pt (ce a) - pt (ce b)‖ ^ 2) * (G (ex a + ex b) (mid (ex a) (ex b) (pt (ce a)) (pt (ce b))) x / ‖x - Nu n‖)) (V a b n)
 refine ((GV p _ _).m _).c (fun _=>rfl) ?_
 --> ⊢ V a b n = … * (√(π / (ex a + ex b)) ^ 3 * bo (ex a + ex b) (‖mid (ex a) (ex b) (pt (ce a)) (pt (ce b)) - Nu n‖ ^ 2))
 simp only [V,Nu,S,ov,ns,sum_range,mid,pt,P,PiLp.sub_apply];/-> ⊢ rexp (-(ex a * ex b / (ex a + ex b)) * ∑ i, (ce a ↑i - ce b ↑i) ^ 2) * √(π / (ex a + ex b)) ^ 3 * bo (ex a + ex b) (∑ i, ((ex a * ce a ↑i + ex b * ce b ↑i) / (ex a + ex b) - X n ↑i) ^ 2) = rexp (-(ex a * ex b / (ex a + ex b)) * ∑ k, (ce a ↑k - ce b ↑k) ^ 2) * (√(π / (ex a + ex b)) ^ 3 * bo (ex a + ex b) (∑ k, ((ex a * ce a ↑k + ex b * ce b ↑k) / (ex a + ex b) - X n ↑k) ^ 2)) -/ ring
lemma oE (i j k l):HI (fun x:Space×Space=>orb i x.1*orb j x.1*(orb k x.2*orb l x.2)/‖x.1-x.2‖) (EE (i.val%6) (j.val%6) (k.val%6) (l.val%6)):=by
 unfold orb lc EE
 --> ⊢ HI (fun x => ((∑ a ∈ range 46, C (↑i % 6) a * gg a x.1) * ∑ a ∈ range 46, C (↑j % 6) a * gg a x.1) * ((∑ a ∈ range 46, C (↑k % 6) a * gg a x.2) * ∑ a ∈ range 46, C (↑l % 6) a * gg a x.2) / ‖x.1 - x.2‖) (∑ a ∈ range 46, ∑ b ∈ range 46, C (↑i % 6) a * C (↑j % 6) b * ∑ c ∈ range 46, ∑ d ∈ range 46, C (↑k % 6) c * C (↑l % 6) d * ER a b c d)
 refine HI.c ?_ (fun x=>(div_div_eq_mul_div _ _ _).symm) rfl
 --> ⊢ HI (fun x => … / (‖x.1 - x.2‖ / …)) …
 refine bil _ _ fun a u b v=>?_
 --> a : ℕ;  u : a ∈ range 46;  b : ℕ;  v : b ∈ range 46
 --> ⊢ HI (fun x => gg a x.1 * gg b x.1 / …) (∑ c ∈ range 46, …)
 have e (a b c:ℝ):a/(b/c)=c/(b/a):=by simp only [div_div_eq_mul_div,mul_comm]
 refine HI.c ?_ (fun x=>e _ _ _) rfl
 --> ⊢ HI (fun x => … / (‖x.1 - x.2‖ / (gg a x.1 * gg b x.1))) …
 refine bil _ _ fun c w d z=>?_
 --> c : ℕ;  w : c ∈ range 46;  d : ℕ;  z : d ∈ range 46
 --> ⊢ HI (fun x => gg c x.2 * gg d x.2 / (‖x.1 - x.2‖ / (gg a x.1 * gg b x.1))) (ER a b c d)
 have p:=add_pos (ep F u) (ep F v)
 --> p : 0 < ex a + ex b
 have q:=add_pos (ep F w) (ep F z)
 --> q : 0 < ex c + ex d
 let K a b:=exp (-(ex a*ex b/(ex a+ex b))*‖pt (ce a)-pt (ce b)‖^2)
 let M a b:=mid (ex a) (ex b) (pt (ce a)) (pt (ce b))
 refine ((GEE p q (M a b) (M c d)).m (K a b*K c d)).c (fun x=>?_) ?_
 --> x : Space × Space
 --> ⊢ … = K a b * K c d * (G (ex a + ex b) (M a b) x.1 * G (ex c + ex d) (M c d) x.2 / ‖x.1 - x.2‖)
 · simp only [gg,GG p,GG q,K,M,div_div_eq_mul_div];ring
 --> ⊢ ER a b c d = K a b * K c d * (√(π / (ex a + ex b)) ^ 3 * √(π / (ex c + ex d)) ^ 3 * bo ((ex a + ex b) * (ex c + ex d) / (ex a + ex b + (ex c + ex d))) (‖M a b - M c d‖ ^ 2))
 · simp only [K,M,ER,S,ov,ns,sum_range,mid,pt,P,PiLp.sub_apply];ring
lemma pN:HI (fun x=>psi x^2) nn:=by
 refine (bil1 (s:=univ) (t:=univ) sg sg fun s _ t _=>(HP (oo F s t)).c (fun x=>prod_mul_distrib.symm) rfl).c (fun x=>sq _) ?_
 --> ⊢ nn = ∑ a, ∑ b, sg a * sg b * ∏ i, if ↑a i = ↑b i then 1 else 0
 simp [Fintype.prod_boole,←Equiv.ext_iff,sg2,nn]
lemma pT (i k):HI (fun x=>dd psi i k x^2) (∑s:SG,TT ((s.1 i).val%6) ((s.1 i).val%6) k):=by
 rw [col i fun a b=>TT (a.val%6) (b.val%6) k];simp only [dpsi,sq]
 --> ⊢ HI (fun x => (∑ s, sg s * (dor k (↑s i) (x i) * ∏ l, orb (↑s (i.succAbove l)) (x (i.succAbove l)))) * ∑ s, sg s * (dor k (↑s i) (x i) * ∏ l, orb (↑s (i.succAbove l)) (x (i.succAbove l)))) (∑ s, ∑ t, sg s * sg t * (TT (↑(↑s i) % 6) (↑(↑t i) % 6) ↑k * ∏ k, if ↑s (i.succAbove k) = ↑t (i.succAbove k) then 1 else 0))
 exact bil1 _ _ fun s _ t _=>(one (oo F s t) i (oT F k (s.1 i) (t.1 i))).c (fun x=>by rw [prod_mul_distrib];ring) rfl
lemma pV (i a):HI (fun x=>psi x^2/‖x i-Nu a‖) (∑s:SG,VV ((s.1 i).val%6) ((s.1 i).val%6) a):=by
 rw [col i fun c b=>VV (c.val%6) (b.val%6) a];simp only [psi,sq]
 --> ⊢ HI (fun x => ((∑ s, sg s * ∏ k, orb (↑s k) (x k)) * ∑ s, sg s * ∏ k, orb (↑s k) (x k)) / ‖x i - Nu a‖) (∑ s, ∑ t, sg s * sg t * (VV (↑(↑s i) % 6) (↑(↑t i) % 6) a * ∏ k, if ↑s (i.succAbove k) = ↑t (i.succAbove k) then 1 else 0))
 exact bil _ _ fun s _ t _=>(oneV (oo F s t) i (oV F a (s.1 i) (t.1 i))).c (fun x=>by rw [prod_mul_distrib]) rfl
lemma pE (i j) (n:j≠i):HI (fun x=>psi x^2/‖x i-x j‖) (∑s:SG,W (s.1 i) (s.1 j)):=by
 have h (s t:SG):=two (oo F s t) n (oE F _ _ _ _)
 --> h : ∀ (s t : ↥SG), HI (fun x => (∏ k, orb (↑s k) (x k) * orb (↑t k) (x k)) / ‖x i - x j‖) (EE (↑(↑s i) % 6) (↑(↑t i) % 6) (↑(↑s j) % 6) (↑(↑t j) % 6) * ∏ k, if k = i ∨ k = j then 1 else if ↑s k = ↑t k then 1 else 0)
 have e (s t:SG):(∏k,if k=i∨k=j then (1:ℝ) else if s.1 k=t.1 k then 1 else 0)=(if t=s then 1 else 0)+(if t.1=s.1*Equiv.swap i j then 1 else 0):=by
  by_cases a:t=s
  --> a : t = s
  · simp [a,n.symm]
  --> a : ¬t = s
  rw [if_neg a,zero_add];split_ifs with b
  --> b : ↑t = ↑s * Equiv.swap i j  ⊢ (∏ k, if k = i ∨ k = j then 1 else if ↑s k = ↑t k then 1 else 0) = 1
  · refine prod_eq_one fun k _=>?_
    --> k : Fin 12;  x✝ : k ∈ univ  ⊢ (if k = i ∨ k = j then 1 else if ↑s k = ↑t k then 1 else 0) = 1
    rw [b,Equiv.Perm.mul_apply];/-> ⊢ (if k = i ∨ k = j then 1 else if ↑s k = ↑s ((Equiv.swap i j) k) then 1 else 0) = 1 -/ grind
  --> b : ¬↑t = ↑s * Equiv.swap i j  ⊢ (∏ k, if k = i ∨ k = j then 1 else if ↑s k = ↑t k then 1 else 0) = 0
  · have:=mt (ag s.1 t.1 i j) (not_or.2 ⟨fun h=>a (Subtype.ext h),b⟩)
    --> this : ¬∀ (k : Fin 12), k ≠ i → k ≠ j → ↑s k = ↑t k
    push Not at this;obtain ⟨k,u,v,w⟩:=this
    --> k : Fin 12;  u : k ≠ i;  v : k ≠ j;  w : ↑s k ≠ ↑t k
    exact prod_eq_zero (mem_univ k) (by simp [u,v,w])
 simp only [prod_mul_distrib,e] at h
 --> h : ∀ (s t : ↥SG), HI (fun x => ((∏ x_1, orb (↑s x_1) (x x_1)) * ∏ x_1, orb (↑t x_1) (x x_1)) / ‖x i - x j‖) (… * ((if t = s then 1 else 0) + if ↑t = ↑s * Equiv.swap i j then 1 else 0))
 refine (bil (s:=univ) (t:=univ) sg sg fun s _ t _=>h s t).c (fun x=>by rw [sq,psi]) (sum_congr rfl fun s _=>?_)
 --> s : ↥SG;  x✝ : s ∈ univ
 --> ⊢ W ↑(↑s i) ↑(↑s j) = ∑ b, sg s * sg b * (EE (↑(↑s i) % 6) (↑(↑b i) % 6) (↑(↑s j) % 6) (↑(↑b j) % 6) * ((if b = s then 1 else 0) + if ↑b = ↑s * Equiv.swap i j then 1 else 0))
 simp only [mul_add,sum_add_distrib,mul_ite,mul_one,mul_zero,W,s.2 i,s.2 j]
 --> ⊢ (EE (↑(↑s i) % 6) (↑(↑s i) % 6) (↑(↑s j) % 6) (↑(↑s j) % 6) - if ↑i / 6 = ↑j / 6 then EE (↑(↑s i) % 6) (↑(↑s j) % 6) (↑(↑s j) % 6) (↑(↑s i) % 6) else 0) = (∑ x, if x = s then sg s * sg x * EE (↑(↑s i) % 6) (↑(↑x i) % 6) (↑(↑s j) % 6) (↑(↑x j) % 6) else 0) + ∑ x, if ↑x = ↑s * Equiv.swap i j then sg s * sg x * EE (↑(↑s i) % 6) (↑(↑x i) % 6) (↑(↑s j) % 6) (↑(↑x j) % 6) else 0
 split_ifs with c
 --> c : ↑i / 6 = ↑j / 6
 --> ⊢ EE (↑(↑s i) % 6) (↑(↑s i) % 6) (↑(↑s j) % 6) (↑(↑s j) % 6) - EE (↑(↑s i) % 6) (↑(↑s j) % 6) (↑(↑s j) % 6) (↑(↑s i) % 6) = (∑ x, if x = s then sg s * sg x * EE (↑(↑s i) % 6) (↑(↑x i) % 6) (↑(↑s j) % 6) (↑(↑x j) % 6) else 0) + ∑ x, if ↑x = ↑s * Equiv.swap i j then sg s * sg x * EE (↑(↑s i) % 6) (↑(↑x i) % 6) (↑(↑s j) % 6) (↑(↑x j) % 6) else 0
 · have z (t:SG):t.1=s.1*Equiv.swap i j↔t=s*sw i j c:=by rw [Subtype.ext_iff];/-> ⊢ ↑t = ↑s * Equiv.swap i j ↔ ↑t = ↑(s * sw i j c) -/ rfl
   simp only [z,sum_ite_eq',mem_univ,if_true,sgw _ _ _ _ n.symm];/-> ⊢ … = sg s * sg s * EE (↑(↑s i) % 6) (↑(↑s i) % 6) (↑(↑s j) % 6) (↑(↑s j) % 6) + sg s * -sg s * EE (↑(↑s i) % 6) (↑(↑(s * sw i j c) i) % 6) (↑(↑s j) % 6) (↑(↑(s * sw i j c) j) % 6) -/ simp [sg2,sw,sub_eq_add_neg]
 --> c : ¬↑i / 6 = ↑j / 6
 --> ⊢ EE (↑(↑s i) % 6) (↑(↑s i) % 6) (↑(↑s j) % 6) (↑(↑s j) % 6) - 0 = (∑ x, if x = s then sg s * sg x * EE (↑(↑s i) % 6) (↑(↑x i) % 6) (↑(↑s j) % 6) (↑(↑x j) % 6) else 0) + ∑ x, if ↑x = ↑s * Equiv.swap i j then sg s * sg x * EE (↑(↑s i) % 6) (↑(↑x i) % 6) (↑(↑s j) % 6) (↑(↑x j) % 6) else 0
 · have z (t:SG):t.1≠s.1*Equiv.swap i j:=fun h=>c (by have:=t.2 i;rw [h] at this;/-> t : ↥SG;  h : ↑t = ↑s * Equiv.swap i j;  this : ↑((↑s * Equiv.swap i j) i) / 6 = ↑i / 6  ⊢ ↑i / 6 = ↑j / 6 -/ simpa [s.2 j] using this.symm)
   simp [z,sg2]
lemma pH:∃a b,HI (kinetic Mo.mass psi) a∧HI (fun x=>Mo.potential x*psi x^2) b∧a+b=UB*nn:=by
 refine ⟨_,_,HS univ fun i _=>HS univ fun k _=>(pT F i k).d (2*1),hpot (pN F) (pE F) (pV F),?_⟩
 --> ⊢ ∑ i, ∑ i_1, (∑ s, TT (↑(↑s i) % 6) (↑(↑s i) % 6) ↑i_1) / (2 * 1) + (∑ i, (∑ j < i, ∑ s, W ↑(↑s i) ↑(↑s j) - ∑ a ∈ range 6, Z a * ∑ s, VV (↑(↑s i) % 6) (↑(↑s i) % 6) a) + nr * nn) = UB * nn
 have e (i j k l:Fin 12):EE (i.val%6) (j.val%6) (k.val%6) (l.val%6)=EE (k.val%6) (l.val%6) (i.val%6) (j.val%6):=by
  rw [←(oE F _ _ _ _).e,←(oE F _ _ _ _).e]
  --> ⊢ ∫ (x : Space × Space), orb i x.1 * orb j x.1 * (orb k x.2 * orb l x.2) / ‖x.1 - x.2‖ = ∫ (x : Space × Space), orb k x.1 * orb l x.1 * (orb i x.2 * orb j x.2) / ‖x.1 - x.2‖
  refine (integral_prod_swap _).symm.trans (integral_congr_ae (ae_of_all _ fun x=>?_))
  --> x : Space × Space
  --> ⊢ (fun z => orb i z.swap.1 * orb j z.swap.1 * (orb k z.swap.2 * orb l z.swap.2) / ‖z.swap.1 - z.swap.2‖) x = (fun x => …) x
  dsimp;rw [norm_sub_rev];/-> ⊢ orb i x.2 * orb j x.2 * (orb k x.1 * orb l x.1) / ‖x.1 - x.2‖ = … -/ ring
 have w (s:SG):∑i,∑j∈Iio i,W (s.1 i) (s.1 j)=(∑i:Fin 12,∑j:Fin 12,W i j)/2:=by
  have h:=half (fun i j=>W (s.1 i) (s.1 j)) fun i j=>congrArg₂ (·-·) (e _ _ _ _) (if_congr eq_comm (e _ _ _ _) rfl)
  --> h : ∑ i, ∑ j, W ↑(↑s i) ↑(↑s j) = 2 * ∑ i, ∑ j < i, W ↑(↑s i) ↑(↑s j) + ∑ i, W ↑(↑s i) ↑(↑s i)
  have z a:W a a=0:=by simp [W]
  simp only [z,sum_const_zero,fun a=>Equiv.sum_comp s.1 (fun j=>W a j),Equiv.sum_comp s.1 (fun i=>∑j:Fin 12,W i j)] at h
  --> h : ∑ i, ∑ j, W ↑i ↑j = 2 * ∑ i, ∑ j < i, W ↑(↑s i) ↑(↑s j) + 0
  linarith
 simp only [sum_div,mul_sum,sum_sub_distrib]
 --> ⊢ ∑ x, ∑ x_1, ∑ i, TT (↑(↑i x) % 6) (↑(↑i x) % 6) ↑x_1 / (2 * 1) + (∑ x, ∑ j < x, ∑ s, W ↑(↑s x) ↑(↑s j) - ∑ x, ∑ x_1 ∈ range 6, ∑ i, Z x_1 * VV (↑(↑i x) % 6) (↑(↑i x) % 6) x_1 + nr * nn) = UB * nn
 simp only [sum_comm (t:=(univ:Finset SG)),w,fun s:SG=>Equiv.sum_comp s.1 (fun i=>∑k:Fin 3,TT (i.val%6) (i.val%6) k/(2*1)),fun s:SG=>Equiv.sum_comp s.1 (fun i=>∑a∈range 6,Z a*VV (i.val%6) (i.val%6) a)]
 --> ⊢ ∑ x, ∑ i, ∑ k, TT (↑i % 6) (↑i % 6) ↑k / (2 * 1) + (∑ x, (∑ i, ∑ j, W ↑i ↑j) / 2 - ∑ x, ∑ i, ∑ a ∈ range 6, Z a * VV (↑i % 6) (↑i % 6) a + nr * nn) = UB * nn
 simp only [sum_const,card_univ,nsmul_eq_mul,nn,UB,sum_range,sum_add_distrib,sum_sub_distrib,←sum_div];/-> ⊢ ↑(Fintype.card ↥SG) * ((∑ i, ∑ i_1, TT (↑i % 6) (↑i % 6) ↑i_1) / (2 * 1)) + (↑(Fintype.card ↥SG) * ((∑ i, ∑ j, W ↑i ↑j) / 2) - ↑(Fintype.card ↥SG) * ∑ x, ∑ i, Z ↑i * VV (↑x % 6) (↑x % 6) ↑i + nr * ↑(Fintype.card ↥SG)) = (nr + ((∑ i, ∑ i_1, TT (↑i % 6) (↑i % 6) ↑i_1) / 2 + (∑ i, ∑ j, W ↑i ↑j) / 2 - ∑ x, ∑ i, Z ↑i * VV (↑x % 6) (↑x % 6) ↑i)) * ↑(Fintype.card ↥SG) -/ ring
omit F in
lemma scale {B} (h:∀ψ,Mo.IsState ψ→B ≤ Mo.energy ψ) (f:Cf→ℝ) (s:ContDiff ℝ (⊤:ℕ∞) f) (k:HasCompactSupport f) (p:Pauli 6 f) (n:0<∫x,f x^2):B ≤ Mo.energy f/∫x,f x^2:=by
 obtain ⟨c,e⟩:∃c:ℝ,c^2=(∫x,f x^2)⁻¹:=⟨_,sq_sqrt (by positivity)⟩
 refine (h (fun x=>c*f x) ⟨by fun_prop,k.mul_left,fun i j a b x=>by simp [p i j a b x],by simp [mul_pow,integral_const_mul,e,n.ne']⟩).trans_eq ?_
 --> ⊢ (Mo.energy fun x => c * f x) = Mo.energy f / ∫ (x : Cf), f x ^ 2
 rw [div_eq_inv_mul,←e];unfold Particles.energy;rw [←integral_const_mul];congr 1;funext x
 --> x : Fin 12 → Space
 --> ⊢ kinetic Mo.mass (fun x => c * f x) x + Mo.potential x * (fun x => c * f x) x ^ 2 = c ^ 2 * (kinetic Mo.mass f x + Mo.potential x * f x ^ 2)
 simp only [kinetic,fderiv_const_mul (s.differentiable (by simp) x),ContinuousLinearMap.smul_apply,smul_eq_mul,mul_pow,mul_div_assoc,←mul_sum];/-> ⊢ c ^ 2 * ∑ i, ∑ i_1, (fderiv ℝ f x) (Pi.single i (EuclideanSpace.single i_1 1)) ^ 2 / (2 * Mo.mass i) + Mo.potential x * (c ^ 2 * f x ^ 2) = c ^ 2 * (∑ i, ∑ k, (fderiv ℝ f x) (Pi.single i (EuclideanSpace.single k 1)) ^ 2 / (2 * Mo.mass i) + Mo.potential x * f x ^ 2) -/ ring
lemma upper {B} (h:∀ψ,Mo.IsState ψ→B ≤ Mo.energy ψ):B ≤ UB:=by
 obtain ⟨c,s,k,z,p⟩:∃c:Cf→ℝ,ContDiff ℝ (⊤:ℕ∞) c∧HasCompactSupport c∧c 0=1∧∀(s:Pm) x,c (x∘s)=c x:=by
  let b:ContDiffBump (0:Space):=⟨1,2,one_pos,one_lt_two⟩
  refine ⟨fun x=>∏i,b (x i),contDiff_prod fun i _=>b.contDiff.comp (by fun_prop),HasCompactSupport.intro (isCompact_univ_pi fun _=>b.hasCompactSupport) fun x h=>?_,prod_eq_one fun i _=>b.one_of_mem_closedBall (by simp [b]),fun s x=>Equiv.prod_comp s fun i=>b (x i)⟩
  --> x : Cf;  h : x ∉ Set.univ.pi fun x => tsupport ↑b  ⊢ ∏ i, ↑b (x i) = 0
  rw [Set.mem_univ_pi,not_forall] at h;obtain ⟨i,h⟩:=h
  --> i : Fin 12;  h : x i ∉ tsupport ↑b
  exact prod_eq_zero (mem_univ i) (image_eq_zero_of_notMem_tsupport h)
 have sm:=smo
 --> sm : ContDiff ℝ (↑⊤) psi
 have c1:=s.continuous;have c2:=sm.continuous
 --> c1 : Continuous c;  c2 : Continuous psi
 have c3:=s.continuous_fderiv (by simp);have c4:=sm.continuous_fderiv (by simp)
 --> c3 : Continuous (fderiv ℝ c);  c4 : Continuous (fderiv ℝ psi)
 have bd (g:Cf→ℝ) (a:Continuous g) (b:HasCompactSupport g):∃M,∀x,g x^2 ≤ M:=by
  obtain ⟨M,h⟩:=a.bounded_above_of_compact_support b
  --> M : ℝ;  h : ∀ (x : Cf), ‖g x‖ ≤ M
  exact ⟨M^2,fun x=>sq_le_sq.2 ((h x).trans (le_abs_self _))⟩
 obtain ⟨M,m⟩:=bd c c1 k
 --> M : ℝ;  m : ∀ (x : Cf), c x ^ 2 ≤ M
 let f (t:ℝ) (x:Cf):=c (t•x)*psi x
 have df t i k x:dd (f t) i k x=c (t•x)*dd psi i k x+t*dd c i k (t•x)*psi x:=by
  have:HasFDerivAt (f t) _ x:=((s.differentiable (by simp) _).hasFDerivAt.comp x ((hasFDerivAt_id (𝕜:=ℝ) x).const_smul t)).mul (sm.differentiable (by simp) x).hasFDerivAt
  --> this : HasFDerivAt (f t) ((c ∘ (t • id)) x • fderiv ℝ psi x + psi x • fderiv ℝ c ((t • id) x) ∘SL (t • ContinuousLinearMap.id ℝ Cf)) x
  rw [dd,this.fderiv];simp [dd];/-> ⊢ psi x * (t * (fderiv ℝ c (t • x)) (Pi.single i (ek k))) = t * (fderiv ℝ c (t • x)) (Pi.single i (ek k)) * psi x -/ ring
 choose D d using fun i l=>bd (dd c i l) (by unfold dd;fun_prop) (k.fderiv_apply ℝ _)
 --> D : Fin 12 → Fin 3 → ℝ;  d : ∀ (i : Fin 12) (l : Fin 3) (x : Cf), dd c i l x ^ 2 ≤ D i l
 have dc (g:ℝ→Cf→ℝ) (b:Cf→ℝ) (I:Integrable b) (m:∀t,Measurable (g t)) (c:∀x,Continuous (g · x)) (l:∀t,t^2 ≤ 1→∀x,|g t x| ≤ b x):ContinuousAt (fun t=>∫x,g t x) 0:=by
  refine continuousAt_of_dominated (.of_forall fun t=>(m t).aestronglyMeasurable) ?_ I (ae_of_all _ fun x=>(c x).continuousAt)
  --> ⊢ ∀ᶠ (x : ℝ) in 𝓝 0, ∀ᵐ (a : Cf), ‖g x a‖ ≤ b a
  filter_upwards [Icc_mem_nhds (show (-1:ℝ)<0 by simp) one_pos] with t h
  --> t : ℝ;  h : t ∈ Set.Icc (-1) 1  ⊢ ∀ᵐ (a : Cf), ‖g t a‖ ≤ b a
  exact ae_of_all _ (l t (by nlinarith [h.1,h.2]))
 have fb t x:|f t x^2| ≤ M*psi x^2:=by rw [abs_sq,mul_pow];gcongr;/-> ⊢ c (t • x) ^ 2 ≤ M -/ exact m _
 have f0:f 0=psi:=by simp [f,z]
 have N:=dc (fun t x=>f t x^2) _ ((pN F).i.const_mul M) (by fun_prop) (by fun_prop) fun t _=>fb t
 --> N : ContinuousAt (fun t => ∫ (x : Cf), f t x ^ 2) 0
 obtain ⟨a,b,A,V,e⟩:=pH F
 --> a b : ℝ;  A : HI (kinetic Mo.mass psi) a;  V : HI (fun x => Mo.potential x * psi x ^ 2) b
 --> e : a + b = UB * nn
 have ki g x:kinetic Mo.mass g x=∑i,∑k,dd g i k x^2/(2*1):=rfl
 have E:ContinuousAt (fun t=>Mo.energy (f t)) 0:=by
  refine dc _ _ ((HS univ fun i _=>HS univ fun k _=>((pT F i k).m M).add ((pN F).m (D i k))).i.add (V.i.abs.const_mul M)) ?_ ?_ fun t l x=>?_
  --> ⊢ ∀ (t : ℝ), Measurable fun x => kinetic Mo.mass (f t) x + Mo.potential x * f t x ^ 2
  · intro t;simp only [ki,df,pot];unfold dd;/-> t : ℝ  ⊢ Measurable fun x => ∑ x_1, ∑ x_2, (c (t • x) * (fderiv ℝ psi x) (Pi.single x_1 (ek x_2)) + t * (fderiv ℝ c (t • x)) (Pi.single x_1 (ek x_2)) * psi x) ^ 2 / (2 * 1) + (∑ i, (∑ j < i, 1 / ‖x i - x j‖ - ∑ a ∈ range 6, Z a / ‖x i - Nu a‖) + nr) * f t x ^ 2 -/ fun_prop
  --> ⊢ ∀ (x : Cf), Continuous fun x_1 => kinetic Mo.mass (f x_1) x + Mo.potential x * f x_1 x ^ 2
  · intro t;simp only [ki,df];unfold dd;/-> t : Cf  ⊢ Continuous fun x => ∑ x_1, ∑ x_2, (c (x • t) * (fderiv ℝ psi t) (Pi.single x_1 (ek x_2)) + x * (fderiv ℝ c (x • t)) (Pi.single x_1 (ek x_2)) * psi t) ^ 2 / (2 * 1) + Mo.potential t * f x t ^ 2 -/ fun_prop
  --> t : ℝ;  l : t ^ 2 ≤ 1;  x : Cf
  --> ⊢ |kinetic Mo.mass (f t) x + Mo.potential x * f t x ^ 2| ≤ ((fun x => ∑ i, ∑ i_1, (M * dd psi i i_1 x ^ 2 + D i i_1 * psi x ^ 2)) + fun x => M * |Mo.potential x * psi x ^ 2|) x
  refine (abs_add_le _ _).trans (add_le_add ?_ ?_)
  --> ⊢ |kinetic Mo.mass (f t) x| ≤ (fun x => ∑ i, ∑ i_1, (M * dd psi i i_1 x ^ 2 + D i i_1 * psi x ^ 2)) x
  · rw [ki,abs_of_nonneg (by positivity)]
    --> ⊢ ∑ i, ∑ k, dd (f t) i k x ^ 2 / (2 * 1) ≤ …
    refine sum_le_sum fun i _=>sum_le_sum fun k _=>?_
    --> i : Fin 12;  x✝¹ : i ∈ univ;  k : Fin 3;  x✝ : k ∈ univ
    --> ⊢ dd (f t) i k x ^ 2 / (2 * 1) ≤ M * dd psi i k x ^ 2 + D i k * psi x ^ 2
    rw [df]
    --> ⊢ (c (t • x) * dd psi i k x + t * dd c i k (t • x) * psi x) ^ 2 / (2 * 1) ≤ …
    have u:=mul_le_mul_of_nonneg_right (m (t•x)) (sq_nonneg (dd psi i k x))
    --> u : c (t • x) ^ 2 * dd psi i k x ^ 2 ≤ M * dd psi i k x ^ 2
    have v:=mul_le_mul_of_nonneg_right (mul_le_mul l (d i k (t•x)) (sq_nonneg _) zero_le_one) (sq_nonneg (psi x))
    --> v : t ^ 2 * dd c i k (t • x) ^ 2 * psi x ^ 2 ≤ 1 * D i k * psi x ^ 2
    linarith [sq_nonneg (c (t•x)*dd psi i k x-t*dd c i k (t•x)*psi x)]
  --> ⊢ |Mo.potential x * f t x ^ 2| ≤ (fun x => M * |Mo.potential x * psi x ^ 2|) x
  · simp only [abs_mul];grw [fb];rw [abs_sq];/-> ⊢ |Mo.potential x| * (M * psi x ^ 2) ≤ M * (|Mo.potential x| * psi x ^ 2) -/ linarith
 have N:=N.tendsto;have E:=E.tendsto
 --> N : Tendsto (fun t => ∫ (x : Cf), f t x ^ 2) (𝓝 0) (𝓝 (∫ (x : Cf), f 0 x ^ 2))
 --> E : Tendsto (fun t => Mo.energy (f t)) (𝓝 0) (𝓝 (Mo.energy (f 0)))
 simp only [f0,(pN F).e,show Mo.energy psi=_ from (A.add V).e,e] at N E
 --> N : Tendsto (fun t => ∫ (x : Cf), f t x ^ 2) (𝓝 0) (𝓝 nn)
 --> E : Tendsto (fun t => Mo.energy (f t)) (𝓝 0) (𝓝 (UB * nn))
 have n:0 < nn:=Nat.cast_pos.2 Fintype.card_pos
 rw [←mul_div_cancel_right₀ UB n.ne']
 --> ⊢ B ≤ UB * nn / nn
 apply ge_of_tendsto ((E.div N n.ne').mono_left (nhdsWithin_le_nhds (s:={0}ᶜ)))
 --> ⊢ ∀ᶠ (c : ℝ) in 𝓝[≠] 0, B ≤ ((fun t => Mo.energy (f t)) / fun t => ∫ (x : Cf), f t x ^ 2) c
 filter_upwards [self_mem_nhdsWithin,nhdsWithin_le_nhds (N.eventually (lt_mem_nhds n))] with t u v
 --> t : ℝ;  u : t ∈ {0}ᶜ;  v : 0 < ∫ (x : Cf), f t x ^ 2
 --> ⊢ B ≤ ((fun t => Mo.energy (f t)) / fun t => ∫ (x : Cf), f t x ^ 2) t
 refine scale h (f t) (by fun_prop) (k.comp_smul u).mul_right (fun i j a b x=>?_) v
 --> A : HI (kinetic Mo.mass psi) a✝;  V : HI (fun x => Mo.potential x * psi x ^ 2) b✝
 --> e : a✝ + b✝ = UB * nn;  i j : Fin 12;  a : i ≠ j;  b : ↑i < 6 ↔ ↑j < 6;  x : Fin 12 → Space
 --> ⊢ f t (x ∘ ⇑(Equiv.swap i j)) = -f t x
 change c ((t•x)∘_)*_=_
 --> ⊢ c ((t • x) ∘ ⇑(Equiv.swap i j)) * psi (x ∘ ⇑(Equiv.swap i j)) = -f t x
 rw [p,pau i j a b,mul_neg]
end
def sp (a n:ℕ) (r:ℝ):=∑j∈range 30,tm a j n r
@[fun_prop] lemma spc (a n):Continuous (sp a n):=by unfold sp tm;/-> ⊢ Continuous fun r => ∑ j ∈ range 30, co a j * max (kn a j - r) 0 ^ n -/ fun_prop
lemma dm (x:ℝ):HasDerivAt (fun x:ℝ=>max x 0^2) (2*max x 0) x := …  -- left out, as it's proved elsewhere
lemma dsp (a r):HasDerivAt (sp a 2) (-2*sp a 1 r) r:=by
 rw [sp,mul_sum]
 --> ⊢ HasDerivAt (sp a 2) (∑ i ∈ range 30, -2 * tm a i 1 r) r
 exact HasDerivAt.fun_sum fun j _=>(((dm _).comp r ((hasDerivAt_id' r).const_sub (kn a j))).const_mul (co a j)).congr_deriv (by unfold tm;/-> j : ℕ;  x✝ : j ∈ range 30  ⊢ co a j * (2 * max (kn a j - r) 0 * -1) = -2 * (co a j * max (kn a j - r) 0 ^ 1) -/ ring)
lemma enc (a n) {l r h:ℝ} (u:l ≤ r) (v:r ≤ h):lo a n l h ≤ sp a n r∧sp a n r ≤ hi a n l h:=by
 have k j:tm a j n r∈Set.uIcc (tm a j n l) (tm a j n h):=by
  have A:max (kn a j-r) 0^n ≤ max (kn a j-l) 0^n:=by gcongr
  have B:max (kn a j-h) 0^n ≤ max (kn a j-r) 0^n:=by gcongr
  rw [Set.mem_uIcc];unfold tm
  --> ⊢ co a j * max (kn a j - l) 0 ^ n ≤ co a j * max (kn a j - r) 0 ^ n ∧ co a j * max (kn a j - r) 0 ^ n ≤ co a j * max (kn a j - h) 0 ^ n ∨ co a j * max (kn a j - h) 0 ^ n ≤ co a j * max (kn a j - r) 0 ^ n ∧ co a j * max (kn a j - r) 0 ^ n ≤ co a j * max (kn a j - l) 0 ^ n
  rcases le_total (co a j) 0 with c|c
  --> c : co a j ≤ 0
  · left;/-> ⊢ co a j * max (kn a j - l) 0 ^ n ≤ co a j * max (kn a j - r) 0 ^ n ∧ co a j * max (kn a j - r) 0 ^ n ≤ co a j * max (kn a j - h) 0 ^ n -/ constructor<;>nlinarith
  --> c : 0 ≤ co a j
  · right;/-> ⊢ co a j * max (kn a j - h) 0 ^ n ≤ co a j * max (kn a j - r) 0 ^ n ∧ co a j * max (kn a j - r) 0 ^ n ≤ co a j * max (kn a j - l) 0 ^ n -/ constructor<;>nlinarith
 exact ⟨sum_le_sum fun j _=>(k j).1,sum_le_sum fun j _=>(k j).2⟩
lemma cov {r:ℝ} (h:0 ≤ r) (n):gr n ≤ r∨∃i < n,gr i ≤ r∧r ≤ gr (i+1):=by
 induction n with
 --> ⊢ gr 0 ≤ r ∨ ∃ i < 0, gr i ≤ r ∧ r ≤ gr (i + 1)
 | zero=>simp [gr,h]
 | succ n ih=>
  --> ih : gr n ≤ r ∨ ∃ i < n, gr i ≤ r ∧ r ≤ gr (i + 1)
  --> ⊢ gr (n + 1) ≤ r ∨ ∃ i < n + 1, gr i ≤ r ∧ r ≤ gr (i + 1)
  rcases ih with a|⟨i,a,b⟩
  --> a : gr n ≤ r
  · exact (le_total _ _).imp id fun b=>⟨n,by omega,a,b⟩
  --> i : ℕ;  a : i < n;  b : gr i ≤ r ∧ r ≤ gr (i + 1)
  · exact .inr ⟨i,by omega,b⟩
lemma tp (a):0 < th a:=by unfold th;/-> ⊢ 0 < if a = 3 ∨ a = 4 then 0.5 else 1 -/ split_ifs<;>norm_num
def ind (a) (r:ℝ):=if r < ra a then th a else 0
lemma ip (a r):0 ≤ ind a r:=by have:=tp a;unfold ind;/-> this : 0 < th a  ⊢ 0 ≤ if r < ra a then th a else 0 -/ positivity
def rho (e:ℝ) (a) (y:Space):=√(‖y-Nu a‖^2+e)
def fl (e) (k:Fin 3) (y:Space):=∑a∈range 6,sp a 2 (rho e a y)/rho e a y*(y k-Nu a k)
def dv (a) (r z:ℝ):=sp a 2 r/r-(2*sp a 1 r+sp a 2 r/r)*(z^2/r^2)
def dl (e) (k:Fin 3) (y:Space):=∑a∈range 6,dv a (rho e a y) (y k-Nu a k)
section
variable {e:ℝ} (he:0 < e)
include he
lemma rp (a y):0 < rho e a y:=by unfold rho;/-> ⊢ 0 < √(‖y - Nu a‖ ^ 2 + e) -/ positivity
lemma rl (a y):‖y-Nu a‖ ≤ rho e a y:=le_sqrt_of_sq_le (by linarith)
lemma dfl (k y):HasDerivAt (fun t:ℝ=>fl e k (y+t•ek k)) (dl e k y) 0:=by
 refine HasDerivAt.fun_sum fun a _=>?_
 --> a : ℕ;  x✝ : a ∈ range 6
 --> ⊢ HasDerivAt (fun t => sp a 2 (rho e a (y + t • ek k)) / rho e a (y + t • ek k) * ((y + t • ek k).ofLp k - (Nu a).ofLp k)) (dv a (rho e a y) (y.ofLp k - (Nu a).ofLp k)) 0
 have r:HasDerivAt (fun t:ℝ=>rho e a (y+t•ek k)) (2*(y k-Nu a k)/(2*rho e a y)) 0:=(((dn y (Nu a) k).add_const e).sqrt (by positivity)).congr_deriv (by simp [rho])
 have l:HasDerivAt (fun t:ℝ=>(y+t•ek k) k-Nu a k) 1 0:=by simpa using (hasDerivAt_id' (0:ℝ)).const_add (y k)
 refine ((((dsp a _).comp 0 r).div r (rp he _ _).ne').mul l).congr_deriv ?_
 --> ⊢ (-2 * sp a 1 (rho e a (y + 0 • ek k)) * (2 * (y.ofLp k - (Nu a).ofLp k) / (2 * rho e a y)) * rho e a (y + 0 • ek k) - (sp a 2 ∘ fun t => rho e a (y + t • ek k)) 0 * (2 * (y.ofLp k - (Nu a).ofLp k) / (2 * rho e a y))) / rho e a (y + 0 • ek k) ^ 2 * ((y + 0 • ek k).ofLp k - (Nu a).ofLp k) + ((sp a 2 ∘ fun t => rho e a (y + t • ek k)) / fun t => rho e a (y + t • ek k)) 0 * 1 = dv a (rho e a y) (y.ofLp k - (Nu a).ofLp k)
 have:=rp he a y
 --> this : 0 < rho e a y
 simp [dv];field_simp;/-> ⊢ (y.ofLp k - (Nu a).ofLp k) ^ 2 * (-(2 * sp a 1 (rho e a y) * rho e a y) - sp a 2 (rho e a y)) + rho e a y ^ 2 * sp a 2 (rho e a y) = rho e a y ^ 2 * sp a 2 (rho e a y) - (y.ofLp k - (Nu a).ofLp k) ^ 2 * (2 * sp a 1 (rho e a y) * rho e a y + sp a 2 (rho e a y)) -/ ring
end
lemma pd {ι:Type} [Fintype ι] {a:ℝ} (h:0 < a) (q:ι→ℝ) (x:ι→Space):0 ≤ ∑i,∑j,q i*q j*exp (-a*‖x i-x j‖^2):=by
 have p:0<2*a:=by linarith
 have H:=(HS univ fun i _=>HS univ fun j _=>(GO p p (x i) (x j)).m (q i*q j)).nn fun y=>by
  simp only [mul_mul_mul_comm (q _) (q _),←sum_mul_sum];exact mul_self_nonneg _
 have e:2*a*(2*a)/(2*a+2*a)=a:=by field_simp;norm_num
 simp only [ov,e] at H;simp only [←mul_assoc,←sum_mul] at H
 exact nonneg_of_mul_nonneg_left H (by positivity)
section
variable (F:Facts)
include F
lemma phm {a} (h:a<6) {r s:ℝ} (u:0 ≤ r) (v:r ≤ s):0 ≤ ph a s∧ph a s ≤ ph a r:=by
 refine ⟨sum_nonneg ?_,sum_le_sum ?_⟩ <;> intro k l <;> obtain ⟨A,B,C⟩:=F.1 k (mem_range.1 l) <;> have:=C a h
 --> k : ℕ;  l : k ∈ range 30;  A : 0 < wa k;  B : 0 ≤ wc k;  C : ∀ a < 6, 0 ≤ wq a k;  this : 0 ≤ wq a k
 --> ⊢ 0 ≤ wc k * wq a k * rexp (-wa k * s ^ 2)
 · positivity
 --> k : ℕ;  l : k ∈ range 30;  A : 0 < wa k;  B : 0 ≤ wc k;  C : ∀ a < 6, 0 ≤ wq a k;  this : 0 ≤ wq a k
 --> ⊢ wc k * wq a k * rexp (-wa k * s ^ 2) ≤ wc k * wq a k * rexp (-wa k * r ^ 2)
 · simp only [neg_mul];/-> ⊢ wc k * wq a k * rexp (-(wa k * s ^ 2)) ≤ wc k * wq a k * rexp (-(wa k * r ^ 2)) -/ gcongr
lemma wle {r:ℝ} (h:0 < r):ww r ≤ 1/r:=by
 rw [le_div_iff₀ h]
 --> ⊢ ww r * r ≤ 1
 rcases cov h.le 2240000 with l|⟨i,n,u,v⟩
 --> l : gr 2240000 ≤ r
 · refine le_of_mul_le_mul_right ?_ h
   --> ⊢ ww r * r * r ≤ 1 * r
   rw [one_mul,ww,sum_mul,sum_mul]
   --> ⊢ ∑ i ∈ range 30, wc i * rexp (-wa i * r ^ 2) * r * r ≤ r
   refine (sum_le_sum fun k m=>?_).trans (F.2.1.2.trans l)
   --> k : ℕ;  m : k ∈ range 30  ⊢ wc k * rexp (-wa k * r ^ 2) * r * r ≤ wc k / wa k
   obtain ⟨A,B,-⟩:=F.1 k (mem_range.1 m)
   --> A : 0 < wa k;  B : 0 ≤ wc k
   have:wa k*r^2*exp (-wa k*r^2) ≤ 1:=by rw [neg_mul,exp_neg,mul_inv_le_iff₀ (exp_pos _)];/-> ⊢ wa k * r ^ 2 ≤ 1 * rexp (wa k * r ^ 2) -/ linarith [add_one_le_exp (wa k*r^2)]
   rw [le_div_iff₀ A];/-> ⊢ wc k * rexp (-wa k * r ^ 2) * r * r * wa k ≤ wc k -/ nlinarith
 --> i : ℕ;  n : i < 2240000;  u : gr i ≤ r;  v : r ≤ gr (i + 1)
 · have g:0 ≤ gr i:=sub_nonneg.2 (one_le_exp (by positivity))
   refine le_trans ?_ (F.2.1.1 i n)
   --> ⊢ ww r * r ≤ ww (gr i) * gr (i + 1)
   simp only [ww,sum_mul,neg_mul];refine sum_le_sum fun k m=>?_
   --> k : ℕ;  m : k ∈ range 30
   --> ⊢ wc k * rexp (-(wa k * r ^ 2)) * r ≤ wc k * rexp (-(wa k * gr i ^ 2)) * gr (i + 1)
   obtain ⟨A,B,-⟩:=F.1 k (mem_range.1 m)
   --> A : 0 < wa k;  B : 0 ≤ wc k
   gcongr
lemma spz {a r} (h:a<6) (l:ra a ≤ r) (n):sp a (n+1) r=0:=sum_eq_zero fun j m=>by
 --> ⊢ tm a j (n + 1) r = 0
 simp [tm,((F.2.2.2.1 a h).2.2.2.2 j (mem_range.1 m)).trans l]
lemma rad {a r} (h:a<6) (p:0 < r):0 ≤ sp a 1 r∧0 ≤ sp a 2 r∧(Z a-sp a 2 r)/r ≤ ph a r-sp a 1 r-sp a 2 r^2/th a/2+off 6*ind a r+off a:=by
 obtain ⟨A,B,C,D,-⟩:=F.2.2.2.1 a h
 --> A : 0 ≤ off 6;  B : 0 ≤ off a;  C : Z a ≤ off a * gr 2240000;  D : ra a ≤ gr 2240000
 rw [div_le_iff₀ p]
 --> ⊢ 0 ≤ sp a 1 r ∧ 0 ≤ sp a 2 r ∧ Z a - sp a 2 r ≤ (… + off a) * r
 rcases cov p.le 2240000 with l|⟨i,n,u,v⟩
 --> l : gr 2240000 ≤ r
 · simp [spz F h (D.trans l)]
   --> ⊢ Z a ≤ (ph a r + off 6 * ind a r + off a) * r
   have:=mul_nonneg A (ip a r);have:=(phm F h p.le le_rfl).1;/-> this✝ : 0 ≤ off 6 * ind a r;  this : 0 ≤ ph a r -/ nlinarith
 --> i : ℕ;  n : i < 2240000;  u : gr i ≤ r;  v : r ≤ gr (i + 1)
 obtain ⟨c,d,e⟩:=F.2.2.1 i n a h
 --> c : 0 ≤ cell a (gr i) (gr (i + 1));  d : 0 ≤ lo a 1 (gr i) (gr (i + 1))
 --> e : 0 ≤ lo a 2 (gr i) (gr (i + 1))
 obtain ⟨a1,b1⟩:=enc a 1 u v
 --> a1 : lo a 1 (gr i) (gr (i + 1)) ≤ sp a 1 r;  b1 : sp a 1 r ≤ hi a 1 (gr i) (gr (i + 1))
 obtain ⟨a2,b2⟩:=enc a 2 u v
 --> a2 : lo a 2 (gr i) (gr (i + 1)) ≤ sp a 2 r;  b2 : sp a 2 r ≤ hi a 2 (gr i) (gr (i + 1))
 have q:=e.trans a2;have t:=tp a
 --> q : 0 ≤ sp a 2 r;  t : 0 < th a
 refine ⟨d.trans a1,q,?_⟩
 --> ⊢ Z a - sp a 2 r ≤ (ph a r - sp a 1 r - sp a 2 r ^ 2 / th a / 2 + off 6 * ind a r + off a) * r
 have m (z:ℝ):min (gr i*z) (gr (i+1)*z) ≤ z*r:=by
  rcases le_total 0 z with s|s
  --> s : 0 ≤ z
  exacts [min_le_of_left_le (by nlinarith),min_le_of_right_le (by nlinarith)]
 have I:ind a (gr (i+1)) ≤ ind a r:=by unfold ind;/-> ⊢ (if gr (i + 1) < ra a then th a else 0) ≤ if r < ra a then th a else 0 -/ split_ifs<;>linarith
 have P:=(phm F h p.le v).2
 --> P : ph a (gr (i + 1)) ≤ ph a r
 trans (ph a (gr (i+1))-hi a 1 (gr i) (gr (i+1))-hi a 2 (gr i) (gr (i+1))^2/th a/2+off 6*ind a (gr (i+1))+off a)*r
 --> ⊢ Z a - sp a 2 r ≤ (ph a (gr (i + 1)) - hi a 1 (gr i) (gr (i + 1)) - hi a 2 (gr i) (gr (i + 1)) ^ 2 / th a / 2 + off 6 * ind a (gr (i + 1)) + off a) * r
 · simp only [cell] at c;grw [m] at c;unfold ind;/-> c : 0 ≤ lo a 2 (gr i) (gr (i + 1)) - Z a + ((ph a (gr (i + 1)) - hi a 1 (gr i) (gr (i + 1)) - hi a 2 (gr i) (gr (i + 1)) ^ 2 / th a / 2 + off 6 * if gr (i + 1) < ra a then th a else 0) + off a) * r  ⊢ Z a - sp a 2 r ≤ ((… + off 6 * if gr (i + 1) < ra a then th a else 0) + off a) * r -/ linarith
 --> ⊢ (ph a (gr (i + 1)) - hi a 1 (gr i) (gr (i + 1)) - hi a 2 (gr i) (gr (i + 1)) ^ 2 / th a / 2 + off 6 * ind a (gr (i + 1)) + off a) * r ≤ …
 · gcongr
lemma part {e} (he:0 < e) (y):∑a∈range 6,ind a (rho e a y) ≤ 1:=by
 have h (a b:Fin 6) (l:b < a) (u:rho e a y < ra a) (v:rho e b y < ra b):a.val=4∧b.val=3:=by
  refine (F.2.2.2.2.1 a a.2 b l).resolve_right ?_
  --> ⊢ ¬ra ↑a + ra ↑b ≤ √(DD ↑a ↑b)
  rw [←nD,sqrt_sq (norm_nonneg _)]
  --> ⊢ ¬ra ↑a + ra ↑b ≤ ‖Nu ↑a - Nu ↑b‖
  have:=dist_triangle_left (Nu a) (Nu b) y
  --> this : dist (Nu ↑a) (Nu ↑b) ≤ dist y (Nu ↑a) + dist y (Nu ↑b)
  simp only [dist_eq_norm] at this;/-> this : ‖Nu ↑a - Nu ↑b‖ ≤ ‖y - Nu ↑a‖ + ‖y - Nu ↑b‖ -/ linarith [rl he a y,rl he b y]
 have k:∀s:Finset (Fin 6),(∀a∈s,∀b∈s,b < a→a.val=4∧b.val=3)→∑a∈s,(if a.val=3∨a.val=4 then 1 else 2) ≤ 2:=by decide +kernel
 have z:=(Nat.cast_le (α:=ℝ)).2 (k (univ.filter fun a=>rho e a y < ra a) fun a u b v l=>h a b l (mem_filter.1 u).2 (mem_filter.1 v).2)
 --> z : ↑(∑ a with rho e (↑a) y < ra ↑a, if ↑a = 3 ∨ ↑a = 4 then 1 else 2) ≤ ↑2
 push_cast at z
 --> z : (∑ x with rho e (↑x) y < ra ↑x, if ↑x = 3 ∨ ↑x = 4 then 1 else 2) ≤ 2
 rw [sum_filter,←div_le_one two_pos,sum_div] at z
 --> z : ∑ i, (if rho e (↑i) y < ra ↑i then if ↑i = 3 ∨ ↑i = 4 then 1 else 2 else 0) / 2 ≤ 1
 rw [sum_range];refine (sum_le_sum fun a _=>?_).trans z
 --> a : Fin 6;  x✝ : a ∈ univ
 --> ⊢ ind (↑a) (rho e (↑a) y) ≤ (if rho e (↑a) y < ra ↑a then if ↑a = 3 ∨ ↑a = 4 then 1 else 2 else 0) / 2
 unfold ind th;/-> ⊢ (if rho e (↑a) y < ra ↑a then if ↑a = 3 ∨ ↑a = 4 then 0.5 else 1 else 0) ≤ … -/ split_ifs<;>norm_num
lemma loc {e} (he:0 < e) (y):∑a∈range 6,Z a/rho e a y ≤ ∑k,(dl e k y-fl e k y^2)/2+∑a∈range 6,ph a ‖y-Nu a‖+(off 6+∑a∈range 6,off a):=by
 have R a (h:a∈range 6):=rad F (mem_range.1 h) (rp he a y)
 --> R : ∀ a ∈ range 6, 0 ≤ sp a 1 (rho e a y) ∧ 0 ≤ sp a 2 (rho e a y) ∧ (Z a - sp a 2 (rho e a y)) / rho e a y ≤ ph a (rho e a y) - sp a 1 (rho e a y) - sp a 2 (rho e a y) ^ 2 / th a / 2 + off 6 * ind a (rho e a y) + off a
 have P:=part F he y
 --> P : ∑ a ∈ range 6, ind a (rho e a y) ≤ 1
 have A:∑k,fl e k y^2 ≤ (∑a∈range 6,sp a 2 (rho e a y))^2:=by
  trans ‖∑a∈range 6,(sp a 2 (rho e a y)/rho e a y)•(y-Nu a)‖^2
  --> ⊢ ∑ k, fl e k y ^ 2 ≤ ‖∑ a ∈ range 6, (sp a 2 (rho e a y) / rho e a y) • (y - Nu a)‖ ^ 2
  · simp [ns,fl]
  --> ⊢ ‖∑ a ∈ range 6, (sp a 2 (rho e a y) / rho e a y) • (y - Nu a)‖ ^ 2 ≤ (∑ a ∈ range 6, sp a 2 (rho e a y)) ^ 2
  refine pow_le_pow_left₀ (norm_nonneg _) (norm_sum_le_of_le _ fun a h=>?_) 2
  --> a : ℕ;  h : a ∈ range 6  ⊢ ‖(sp a 2 (rho e a y) / rho e a y) • (y - Nu a)‖ ≤ sp a 2 (rho e a y)
  have p:=rp he a y;have:=(R a h).2.1
  --> p : 0 < rho e a y;  this : 0 ≤ sp a 2 (rho e a y)
  rw [norm_smul,norm_of_nonneg (by positivity)];grw [rl he a y];/-> ⊢ sp a 2 (rho e a y) / rho e a y * rho e a y ≤ sp a 2 (rho e a y) -/ rw [div_mul_cancel₀ _ p.ne']
 have n a:0 ≤ sp a 2 (rho e a y)^2/th a:=div_nonneg (sq_nonneg _) (tp a).le
 have B:=sum_sq_le_sum_mul_sum_of_sq_le_mul (range 6) (r:=fun a=>sp a 2 (rho e a y)) (fun a _=>ip a (rho e a y)) (fun a _=>n a) fun a h=>by
  --> a : ℕ;  h : a ∈ range 6
  --> ⊢ sp a 2 (rho e a y) ^ 2 ≤ ind a (rho e a y) * (sp a 2 (rho e a y) ^ 2 / th a)
  unfold ind;split_ifs with c
  --> c : rho e a y < ra a  ⊢ sp a 2 (rho e a y) ^ 2 ≤ th a * (sp a 2 (rho e a y) ^ 2 / th a)
  · rw [mul_div_cancel₀ _ (tp a).ne']
  --> c : ¬rho e a y < ra a  ⊢ sp a 2 (rho e a y) ^ 2 ≤ 0 * (sp a 2 (rho e a y) ^ 2 / th a)
  · simp [spz F (mem_range.1 h) (not_lt.1 c)]
 --> B : (∑ i ∈ range 6, sp i 2 (rho e i y)) ^ 2 ≤ (∑ i ∈ range 6, ind i (rho e i y)) * ∑ i ∈ range 6, sp i 2 (rho e i y) ^ 2 / th i
 have B:=B.trans (mul_le_of_le_one_left (sum_nonneg fun a _=>n a) P)
 --> B : (∑ i ∈ range 6, sp i 2 (rho e i y)) ^ 2 ≤ ∑ i ∈ range 6, sp i 2 (rho e i y) ^ 2 / th i
 have C a (h:a∈range 6):Z a/rho e a y+sp a 2 (rho e a y)^2/th a/2 ≤ (∑k,dv a (rho e a y) (y k-Nu a k))/2+ph a ‖y-Nu a‖+off 6*ind a (rho e a y)+off a:=by
  obtain ⟨u,v,w⟩:=R a h
  --> u : 0 ≤ sp a 1 (rho e a y);  v : 0 ≤ sp a 2 (rho e a y)
  --> w : (Z a - sp a 2 (rho e a y)) / rho e a y ≤ ph a (rho e a y) - sp a 1 (rho e a y) - sp a 2 (rho e a y) ^ 2 / th a / 2 + off 6 * ind a (rho e a y) + off a
  have p:=rp he a y
  --> p : 0 < rho e a y
  have l:‖y-Nu a‖^2/rho e a y^2 ≤ 1:=by rw [div_le_one (by positivity)];/-> ⊢ ‖y - Nu a‖ ^ 2 ≤ rho e a y ^ 2 -/ grw [rl he a y]
  have m:=mul_le_mul_of_nonneg_left l (show 0 ≤ 2*sp a 1 (rho e a y)+sp a 2 (rho e a y)/rho e a y by positivity)
  --> m : (2 * sp a 1 (rho e a y) + sp a 2 (rho e a y) / rho e a y) * (‖y - Nu a‖ ^ 2 / rho e a y ^ 2) ≤ (2 * sp a 1 (rho e a y) + sp a 2 (rho e a y) / rho e a y) * 1
  simp only [ns,dv,Fin.sum_univ_three,PiLp.sub_apply] at m ⊢
  --> m : … * (((y.ofLp 0 - (Nu a).ofLp 0) ^ 2 + (y.ofLp 1 - (Nu a).ofLp 1) ^ 2 + (y.ofLp 2 - (Nu a).ofLp 2) ^ 2) / rho e a y ^ 2) ≤ …
  --> ⊢ (long)
  linear_combination m/2+w+(phm F (mem_range.1 h) (norm_nonneg _) (rl he a y)).2
 have C:=sum_le_sum C
 --> C : ∑ i ∈ range 6, (Z i / rho e i y + sp i 2 (rho e i y) ^ 2 / th i / 2) ≤ ∑ i ∈ range 6, ((∑ k, dv i (rho e i y) (y.ofLp k - (Nu i).ofLp k)) / 2 + ph i ‖y - Nu i‖ + off 6 * ind i (rho e i y) + off i)
 simp only [sum_add_distrib,←sum_div,←mul_sum,sum_sub_distrib,dl] at C ⊢
 --> C : ∑ x ∈ range 6, Z x / rho e x y + (∑ i ∈ range 6, sp i 2 (rho e i y) ^ 2 / th i) / 2 ≤ (∑ i ∈ range 6, ∑ x, dv i (rho e i y) (y.ofLp x - (Nu i).ofLp x)) / 2 + ∑ x ∈ range 6, ph x ‖y - Nu x‖ + off 6 * ∑ i ∈ range 6, ind i (rho e i y) + ∑ x ∈ range 6, off x
 --> ⊢ ∑ a ∈ range 6, Z a / rho e a y ≤ (∑ x, ∑ x_1 ∈ range 6, dv x_1 (rho e x_1 y) (y.ofLp x - (Nu x_1).ofLp x) - ∑ x, fl e x y ^ 2) / 2 + ∑ a ∈ range 6, ph a ‖y - Nu a‖ + (off 6 + ∑ a ∈ range 6, off a)
 rw [sum_comm] at C
 --> C : … ≤ (∑ y_1, ∑ x ∈ range 6, dv x (rho e x y) (y.ofLp y_1 - (Nu x).ofLp y_1)) / 2 + ∑ x ∈ range 6, ph x ‖y - Nu x‖ + … + ∑ x ∈ range 6, off x
 linarith [mul_le_mul_of_nonneg_left P (F.2.2.2.1 0 (by simp)).1]
lemma ons (x:Cf) (h:∀i j,j≠i→x i≠x j):∑i,∑a∈range 6,ph a ‖x i-Nu a‖ ≤ ∑i,∑j∈Iio i,1/‖x i-x j‖+cst:=by
 have w:∑i,∑j∈Iio i,ww ‖x i-x j‖ ≤ ∑i,∑j∈Iio i,1/‖x i-x j‖:=sum_le_sum fun i _=>sum_le_sum fun j l=>wle F (norm_sub_pos_iff.2 (h i j (mem_Iio.1 l).ne))
 grw [←w]
 --> ⊢ ∑ i, ∑ a ∈ range 6, ph a ‖x i - Nu a‖ ≤ ∑ i, ∑ j < i, ww ‖x i - x j‖ + cst
 simp only [ph,ww,cst,sum_comm (t:=range 30)]
 --> ⊢ ∑ y ∈ range 30, ∑ x_1, ∑ x_2 ∈ range 6, wc y * wq x_2 y * rexp (-wa y * ‖x x_1 - Nu x_2‖ ^ 2) ≤ ∑ y ∈ range 30, ∑ x_1, ∑ x_2 < x_1, wc y * rexp (-wa y * ‖x x_1 - x x_2‖ ^ 2) + ∑ k ∈ range 30, wc k * (12 + ∑ a ∈ range 6, ∑ b ∈ range 6, wq a k * wq b k * rexp (-wa k * DD a b)) / 2
 rw [←sum_add_distrib];refine sum_le_sum fun k m=>?_
 --> k : ℕ;  m : k ∈ range 30
 --> ⊢ ∑ x_1, ∑ x_2 ∈ range 6, wc k * wq x_2 k * rexp (-wa k * ‖x x_1 - Nu x_2‖ ^ 2) ≤ ∑ x_1, ∑ x_2 < x_1, wc k * rexp (-wa k * ‖x x_1 - x x_2‖ ^ 2) + …
 obtain ⟨A,B,-⟩:=F.1 k (mem_range.1 m)
 --> A : 0 < wa k;  B : 0 ≤ wc k
 have p:=pd A (Sum.elim (fun _:Fin 12=>-1) fun a:Fin 6=>wq a k) (Sum.elim x fun a=>Nu a)
 --> p : 0 ≤ ∑ i, ∑ j, Sum.elim (fun x => -1) (fun a => wq (↑a) k) i * Sum.elim (fun x => -1) (fun a => wq (↑a) k) j * rexp (-wa k * ‖Sum.elim x (fun a => Nu ↑a) i - Sum.elim x (fun a => Nu ↑a) j‖ ^ 2)
 simp only [Fintype.sum_sum_type,Sum.elim_inl,Sum.elim_inr,sum_add_distrib,nD,norm_sub_rev (Nu _) (x _),neg_mul,mul_neg,neg_neg,one_mul,mul_one,sum_neg_distrib] at p
 --> p : 0 ≤ -(-∑ x_1, ∑ x_2, rexp (-(wa k * ‖x x_1 - x x_2‖ ^ 2)) + ∑ x_1, ∑ x_2, wq (↑x_1) k * rexp (-(wa k * ‖x x_2 - Nu ↑x_1‖ ^ 2))) + (-∑ x_1, ∑ x_2, wq (↑x_2) k * rexp (-(wa k * ‖x x_1 - Nu ↑x_2‖ ^ 2)) + ∑ x, ∑ a₂, wq (↑x) k * wq (↑a₂) k * rexp (-(wa k * DD ↑x ↑a₂)))
 rw [half _ (fun i j=>by rw [norm_sub_rev]),sum_comm (s:=(univ:Finset (Fin 6))) (t:=(univ:Finset (Fin 12)))] at p
 --> p : 0 ≤ -(-(2 * ∑ i, ∑ j < i, rexp (-(wa k * ‖x i - x j‖ ^ 2)) + ∑ i, rexp (-(wa k * ‖x i - x i‖ ^ 2))) + ∑ y, ∑ x_1, wq (↑x_1) k * rexp (-(wa k * ‖x y - Nu ↑x_1‖ ^ 2))) + …
 simp only [sub_self,norm_zero,zero_pow two_ne_zero,mul_zero,neg_zero,exp_zero,sum_const,card_univ,Fintype.card_fin,nsmul_eq_mul,Nat.cast_ofNat,sum_range,mul_assoc,←mul_sum,neg_mul] at p ⊢
 --> p : 0 ≤ -(-(… + 12 * 1) + …) + (… + ∑ x, wq (↑x) k * ∑ i, wq (↑i) k * rexp (-(wa k * DD ↑x ↑i)))
 --> ⊢ wc k * ∑ i, ∑ i_1, wq (↑i_1) k * rexp (-(wa k * ‖x i - Nu ↑i_1‖ ^ 2)) ≤ wc k * ∑ i, ∑ i_1 < i, rexp (-(wa k * ‖x i - x i_1‖ ^ 2)) + wc k * (12 + ∑ i, wq (↑i) k * ∑ i_1, wq (↑i_1) k * rexp (-(wa k * DD ↑i ↑i_1))) / 2
 linarith [mul_nonneg B p]
set_option maxHeartbeats 1500000 in
lemma lower (f) (H:Mo.IsState f):LB ≤ Mo.energy f:=by
 obtain ⟨s,k,-,n⟩:=H
 --> s : ContDiff ℝ (↑⊤) f;  k : HasCompactSupport f;  n : ∫ (x : Fin 12 → Space), f x ^ 2 = 1
 have c:=s.continuous
 --> c : Continuous f
 have cd i l:Continuous (dd f i l):=(s.continuous_fderiv (by simp)).clm_apply continuous_const
 have k2:HasCompactSupport fun x=>f x^2:=k.comp_left (g:=fun x:ℝ=>x^2) (by simp)
 have I (g:Cf→ℝ) (h:Continuous g):HI (fun x=>g x*f x^2) _:=⟨(h.mul (c.pow 2)).integrable_of_hasCompactSupport k2.mul_left,rfl⟩
 --> I : ∀ (g : Cf → ℝ), Continuous g → HI (fun x => g x * f x ^ 2) (∫ (x : Cf), g x * f x ^ 2)
 have N:HI (fun x=>f x^2) 1:=⟨(c.pow 2).integrable_of_hasCompactSupport k2,n⟩
 have T i l:HI (fun x=>dd f i l x^2) _:=⟨((cd i l).pow 2).integrable_of_hasCompactSupport (by rw [sq];exact (show HasCompactSupport (dd f i l) from k.fderiv_apply ℝ _).mul_left),rfl⟩
 --> T : ∀ (i : Fin 12) (l : Fin 3), HI (fun x => dd f i l x ^ 2) (∫ (x : Cf), dd f i l x ^ 2)
 have J (r:Cf→ℝ) (h:Integrable fun x:Cf=>(∏i,G 1 0 (x i))/r x):HI (fun x=>f x^2/r x) (∫x,f x^2/r x):=by
  have p (x:Cf):∏i,G 1 0 (x i)≠0:=by unfold G;/-> ⊢ ∏ i, rexp (-1 * ‖x i - 0‖ ^ 2) ≠ 0 -/ positivity
  have q:Continuous fun x:Cf=>f x^2*(∏i,G 1 0 (x i))⁻¹:=(c.pow 2).mul (Continuous.inv₀ (by unfold G;fun_prop) p)
  obtain ⟨M,m⟩:=q.bounded_above_of_compact_support k2.mul_right
  --> M : ℝ;  m : ∀ (x : Cf), ‖f x ^ 2 * (∏ i, G 1 0 (x i))⁻¹‖ ≤ M
  exact ⟨(h.bdd_mul q.aestronglyMeasurable (ae_of_all _ m)).congr (ae_of_all _ fun x=>by have:=p x;dsimp only;field_simp),rfl⟩
 have V i a:=J _ (oneV (fun _=>G0 one_pos 0) i (GV one_pos 0 (Nu a))).i
 --> V : ∀ (i : Fin 12) (a : ℕ), HI (fun x => f x ^ 2 / ‖x i - Nu a‖) (∫ (x : Fin 12 → Space), f x ^ 2 / ‖x i - Nu a‖)
 have W i j (n:j≠i):=J _ (two (fun _=>G0 one_pos 0) n (GEE one_pos one_pos 0 0)).i
 --> W : ∀ (i j : Fin 12), j ≠ i → HI (fun x => f x ^ 2 / ‖x i - x j‖) (∫ (x : Fin 12 → Space), f x ^ 2 / ‖x i - x j‖)
 have E:Mo.energy f=_:=((HS univ fun i _=>HS univ fun l _=>(T i l).d (2*1)).add (hpot N W V)).e
 --> E : Mo.energy f = ∑ i, ∑ i_1, (∫ (x : Cf), dd f i i_1 x ^ 2) / (2 * 1) + (∑ i, ((∑ j < i, ∫ (x : Fin 12 → Space), f x ^ 2 / ‖x i - x j‖) - ∑ a ∈ range 6, Z a * ∫ (x : Fin 12 → Space), f x ^ 2 / ‖x i - Nu a‖) + nr * 1)
 have ae:∀ᵐ x:Cf,∀i j,j≠i→x i≠x j:=by
  simp only [eventually_all];intro i j n
  --> i j : Fin 12;  n : j ≠ i  ⊢ ∀ᵐ (x : Cf), x i ≠ x j
  let L:Cf→ₗ[ℝ]Space:=LinearMap.proj i
  have:=Measure.addHaar_submodule volume (LinearMap.eqLocus L (LinearMap.proj j)) fun h=>by
   --> h : L.eqLocus (LinearMap.proj j) = ⊤  ⊢ False
   have:=Submodule.eq_top_iff'.1 h (Pi.single i (ek 0))
   --> this : Pi.single i (ek 0) ∈ L.eqLocus (LinearMap.proj j)
   simp [L,n] at this
  --> this : volume ↑(L.eqLocus (LinearMap.proj j)) = 0
  exact measure_eq_zero_iff_ae_notMem.1 this
 have lim i a:Tendsto (fun e=>∫x:Cf,Z a/rho e a (x i)*f x^2) (𝓝[>]0) (𝓝 (Z a*∫x,f x^2/‖x i-Nu a‖)):=by
  simp only [div_mul_eq_mul_div,mul_div_assoc,integral_const_mul]
  --> ⊢ Tendsto (fun e => Z a * ∫ (a_1 : Cf), f a_1 ^ 2 / rho e a (a_1 i)) (𝓝[>] 0) …
  have z:∀ᵐ x:Cf,0<‖x i-Nu a‖:=(Measure.ae_eval_ne (fun _:Fin 12=>(volume:Measure Space)) i (Nu a)).mono fun x=>norm_sub_pos_iff.2
  refine (tendsto_integral_filter_of_dominated_convergence _ (.of_forall fun e=>Measurable.aestronglyMeasurable (by unfold rho;fun_prop)) ?_ (V i a).i (z.mono fun x h=>?_)).const_mul _
  --> ⊢ ∀ᶠ (n : ℝ) in 𝓝[>] 0, ∀ᵐ (a_1 : Fin 12 → Space), ‖f a_1 ^ 2 / rho n a (a_1 i)‖ ≤ f a_1 ^ 2 / ‖a_1 i - Nu a‖
  · filter_upwards [self_mem_nhdsWithin] with e he
    --> e : ℝ;  he : e ∈ Set.Ioi 0
    --> ⊢ ∀ᵐ (a_1 : Fin 12 → Space), ‖f a_1 ^ 2 / rho e a (a_1 i)‖ ≤ f a_1 ^ 2 / ‖a_1 i - Nu a‖
    filter_upwards [z] with x h
    --> x : Fin 12 → Space;  h : 0 < ‖x i - Nu a‖  ⊢ ‖f x ^ 2 / rho e a (x i)‖ ≤ f x ^ 2 / ‖x i - Nu a‖
    have:=rp he a (x i)
    --> this : 0 < rho e a (x i)
    rw [norm_of_nonneg (by positivity)];gcongr;/-> ⊢ ‖x i - Nu a‖ ≤ rho e a (x i) -/ exact rl he _ _
  --> x : Cf;  h : 0 < ‖x i - Nu a‖
  --> ⊢ Tendsto (fun n => f x ^ 2 / rho n a (x i)) (𝓝[>] 0) (𝓝 (f x ^ 2 / ‖x i - Nu a‖))
  · exact tendsto_const_nhds.div (tendsto_nhdsWithin_of_tendsto_nhds (Continuous.tendsto' (by unfold rho;fun_prop) _ _ (by simp [rho]))) h.ne'
 suffices ∑i,∑a∈range 6,Z a*(∫x,f x^2/‖x i-Nu a‖) ≤ (∑i,∑l,(∫x,dd f i l x^2)/2)+(∑i,∑j∈Iio i,∫x,f x^2/‖x i-x j‖)+(nr-LB)*1 by
  --> this : ∑ i, ∑ a ∈ range 6, Z a * ∫ (x : Fin 12 → Space), f x ^ 2 / ‖x i - Nu a‖ ≤ (∑ i, ∑ l, (∫ (x : Cf), dd f i l x ^ 2) / 2 + ∑ i, ∑ j < i, ∫ (x : Fin 12 → Space), f x ^ 2 / ‖x i - x j‖) + (nr - LB) * 1
  rw [E,sum_sub_distrib,mul_one];/-> ⊢ LB ≤ ∑ i, ∑ i_1, (∫ (x : Cf), dd f i i_1 x ^ 2) / 2 + (((∑ x, ∑ j < x, ∫ (x_1 : Fin 12 → Space), f x_1 ^ 2 / ‖x_1 x - x_1 j‖) - ∑ x, ∑ a ∈ range 6, Z a * ∫ (x_1 : Fin 12 → Space), f x_1 ^ 2 / ‖x_1 x - Nu a‖) + nr * 1) -/ linarith
 apply le_of_tendsto (tendsto_finset_sum _ fun i _=>tendsto_finset_sum _ fun a _=>lim i a)
 --> ⊢ ∀ᶠ (c : ℝ) in 𝓝[>] 0, ∑ c_1, ∑ c_2 ∈ range 6, ∫ (x : Cf), Z c_2 / rho c c_2 (x c_1) * f x ^ 2 ≤ …
 filter_upwards [self_mem_nhdsWithin] with e he
 --> e : ℝ;  he : e ∈ Set.Ioi 0  ⊢ ∑ c, ∑ c_1 ∈ range 6, ∫ (x : Cf), Z c_1 / rho e c_1 (x c) * f x ^ 2 ≤ …
 have rc a:Continuous (rho e a):=by unfold rho;/-> ⊢ Continuous fun y => √(‖y - Nu a‖ ^ 2 + e) -/ fun_prop
 have rn a y:=(rp he a y).ne'
 --> rn : ∀ (a : ℕ) (y : Space), rho e a y ≠ 0
 have c1 i l:Continuous fun x:Cf=>fl e l (x i):=by unfold fl;/-> ⊢ Continuous fun x => ∑ a ∈ range 6, sp a 2 (rho e a (x i)) / rho e a (x i) * ((x i).ofLp l - (Nu a).ofLp l) -/ fun_prop (disch:=simp [rn])
 have c2 i l:Continuous fun x:Cf=>dl e l (x i):=by unfold dl dv;/-> ⊢ Continuous fun x => ∑ a ∈ range 6, (sp a 2 (rho e a (x i)) / rho e a (x i) - (2 * sp a 1 (rho e a (x i)) + sp a 2 (rho e a (x i)) / rho e a (x i)) * (((x i).ofLp l - (Nu a).ofLp l) ^ 2 / rho e a (x i) ^ 2)) -/ fun_prop (disch:=simp [rn])
 have K i l:=(I _ (c2 i l)).sub (I (fun x=>fl e l (x i)^2) ((c1 i l).pow 2))
 --> K : ∀ (i : Fin 12) (l : Fin 3), HI (fun x => dl e l (x i) * f x ^ 2 - fl e l (x i) ^ 2 * f x ^ 2) ((∫ (x : Cf), dl e l (x i) * f x ^ 2) - ∫ (x : Cf), fl e l (x i) ^ 2 * f x ^ 2)
 refine ((HS univ fun i _=>HS (range 6) fun a _=>I (fun x=>Z a/rho e a (x i)) (by fun_prop (disch:=simp [rn]))).le (((HS univ fun i _=>HS univ fun l _=>(K i l).d 2).add (HS univ fun i _=>HS (Iio i) fun j h=>W i j (mem_Iio.1 h).ne)).add (N.m (nr-LB))) (ae.mono fun x h=>?_)).trans ?_
 --> x : Cf;  h : ∀ (i j : Fin 12), j ≠ i → x i ≠ x j
 --> ⊢ ∑ i, ∑ i_1 ∈ range 6, Z i_1 / rho e i_1 (x i) * f x ^ 2 ≤ ∑ i, ∑ i_1, (dl e i_1 (x i) * f x ^ 2 - fl e i_1 (x i) ^ 2 * f x ^ 2) / 2 + ∑ i, ∑ i_1 < i, f x ^ 2 / ‖x i - x i_1‖ + (nr - LB) * f x ^ 2
 · have a:=sum_le_sum (s:=univ) fun i _=>loc F he (x i)
   --> a : ∑ i, ∑ a ∈ range 6, Z a / rho e a (x i) ≤ ∑ i, (∑ k, (dl e k (x i) - fl e k (x i) ^ 2) / 2 + ∑ a ∈ range 6, ph a ‖x i - Nu a‖ + (off 6 + ∑ a ∈ range 6, off a))
   have b:=ons F x h
   --> b : ∑ i, ∑ a ∈ range 6, ph a ‖x i - Nu a‖ ≤ ∑ i, ∑ j < i, 1 / ‖x i - x j‖ + cst
   simp only [sum_add_distrib,sum_const,card_univ,Fintype.card_fin,nsmul_eq_mul,Nat.cast_ofNat] at a
   --> a : … ≤ ∑ x_1, ∑ k, (dl e k (x x_1) - fl e k (x x_1) ^ 2) / 2 + ∑ x_1, ∑ a ∈ range 6, ph a ‖x x_1 - Nu a‖ + (12 * off 6 + 12 * ∑ a ∈ range 6, off a)
   simp only [←sub_mul,mul_div_right_comm _ (f x^2),←one_div_mul_eq_div _ (f x^2),←sum_mul,←add_mul]
   --> ⊢ (∑ i, ∑ i_1 ∈ range 6, Z i_1 / rho e i_1 (x i)) * f x ^ 2 ≤ (∑ i, ∑ i_1, (dl e i_1 (x i) - fl e i_1 (x i) ^ 2) / 2 + ∑ i, ∑ i_1 < i, 1 / ‖x i - x i_1‖ + (nr - LB)) * f x ^ 2
   refine mul_le_mul_of_nonneg_right ?_ (sq_nonneg _)
   --> ⊢ ∑ i, … ≤ … + (nr - LB)
   unfold LB;/-> ⊢ … ≤ … + (nr - (nr - cst - 12 * (off 6 + ∑ a ∈ range 6, off a))) -/ linarith
 --> ⊢ (∑ i, ∑ i_1, ((∫ (x : Cf), dl e i_1 (x i) * f x ^ 2) - ∫ (x : Cf), fl e i_1 (x i) ^ 2 * f x ^ 2) / 2 + ∑ i, ∑ i_1 < i, ∫ (x : Fin 12 → Space), f x ^ 2 / ‖x i - x i_1‖) + (nr - LB) * 1 ≤ …
 · refine add_le_add (add_le_add (sum_le_sum fun i _=>sum_le_sum fun l _=>?_) le_rfl) le_rfl
   --> i : Fin 12;  x✝¹ : i ∈ univ;  l : Fin 3;  x✝ : l ∈ univ
   --> ⊢ ((∫ (x : Cf), dl e l (x i) * f x ^ 2) - ∫ (x : Cf), fl e l (x i) ^ 2 * f x ^ 2) / 2 ≤ (∫ (x : Cf), dd f i l x ^ 2) / 2
   have j:Integrable fun x:Cf=>fl e l (x i)*(2*f x*dd f i l x):=((c1 i l).mul ((continuous_const.mul c).mul (cd i l))).integrable_of_hasCompactSupport k.mul_left.mul_right.mul_left
   have b:=integral_bilinear_hasLineDerivAt_right_eq_neg_left_of_integrable (μ:=volume) (B:=ContinuousLinearMap.mul ℝ ℝ) (v:=(Pi.single i (ek l):Cf)) (f:=fun x:Cf=>fl e l (x i)) (f':=fun x=>dl e l (x i)) (g:=fun x=>f x^2) (g':=fun x=>2*f x*dd f i l x) (I _ (c2 i l)).i j (I _ (c1 i l)).i (fun x _=>by simpa [HasLineDerivAt] using dfl he l (x i)) (fun x _=>(HasDerivAt.pow ((s.differentiable (by simp) x).hasFDerivAt.hasLineDerivAt (Pi.single i (ek l))) 2).congr_deriv (by simp [dd]))
   --> b : ∫ (x : Cf), ((ContinuousLinearMap.mul ℝ ℝ) (fl e l (x i))) (2 * f x * dd f i l x) = -∫ (x : Cf), ((ContinuousLinearMap.mul ℝ ℝ) (dl e l (x i))) (f x ^ 2)
   simp only [ContinuousLinearMap.mul_apply'] at b
   --> b : ∫ (x : Cf), fl e l (x i) * (2 * f x * dd f i l x) = -∫ (x : Cf), dl e l (x i) * f x ^ 2
   have:=(((T i l).add ⟨j,b⟩).add (I (fun x=>fl e l (x i)^2) ((c1 i l).pow 2))).nn fun x=>by linarith [sq_nonneg (dd f i l x+fl e l (x i)*f x)]
   --> this : 0 ≤ ((∫ (x : Cf), dd f i l x ^ 2) + -∫ (x : Cf), dl e l (x i) * f x ^ 2) + ∫ (x : Cf), fl e l (x i) ^ 2 * f x ^ 2
   linarith
end
lemma both (F:Facts):LB≤quantity∧quantity≤UB:=by
 have b:∀y∈Mo.energy '' {f|Mo.IsState f},LB≤y:=by rintro _ ⟨f,h,rfl⟩;/-> f : (Fin 12 → Space) → ℝ;  h : f ∈ {f | Mo.IsState f}  ⊢ LB ≤ Mo.energy f -/ exact lower F f h
 refine ⟨le_csInf ?_ b,upper F fun f h=>csInf_le ⟨_,b⟩ ⟨f,h,rfl⟩⟩
 --> ⊢ ((molecule 12 6 nuclei).energy '' {ψ | (molecule 12 6 nuclei).IsState ψ}).Nonempty
 by_contra n
 --> n : ¬((molecule 12 6 nuclei).energy '' {ψ | (molecule 12 6 nuclei).IsState ψ}).Nonempty  ⊢ False
 linarith [upper F (B:=UB+1) fun f h=>(n ⟨_,f,h,rfl⟩).elim]
theorem main : Facts → Claim (-39.0860) ∧ ¬Claim (-24.0055) :=
 fun F=>⟨F.2.2.2.2.2.2.2.1.1.trans (both F).1,not_le.2 ((both F).2.trans_lt F.2.2.2.2.2.2.2.1.2)⟩
```
